# Energy of the molecule BeLiH (SMILES [Li][BeH]) with one Li–Be bond stretched to about 1.3 times its length: bounds proved in Lean

## Problem

I want rigorous lower and upper bounds on the ground-state energy of the molecule BeLiH (SMILES [Li][BeH]) with one Li–Be bond stretched to about 1.3 times its length, in hartree. It has 8 electrons, whose total spin is free. The Hamiltonian is the nonrelativistic Coulomb one, with fixed point nuclei, and the energy includes their repulsion. The Lean file below gives their positions in bohr.

## Result

The exact value is between -38.51112 and -22.57524. The bounds differ by 41% of the size of the lower one.

## The claim in Lean 4

```lean
import Mathlib

open MeasureTheory

abbrev Space := EuclideanSpace ℝ (Fin 3)

/-- `N` quantum particles: their masses, their potential energy, and a condition on their wave function. -/
structure Particles (N : ℕ) where
  mass : Fin N → ℝ
  potential : (Fin N → Space) → ℝ
  Allowed : ((Fin N → Space) → ℝ) → Prop

def Particles.IsState {N : ℕ} (S : Particles N) (ψ : (Fin N → Space) → ℝ) : Prop :=
  ContDiff ℝ (⊤ : ℕ∞) ψ ∧ HasCompactSupport ψ ∧ S.Allowed ψ ∧ ∫ x, ψ x ^ 2 = 1

noncomputable def kinetic {N : ℕ} (mass : Fin N → ℝ) (ψ : (Fin N → Space) → ℝ)
    (x : Fin N → Space) : ℝ :=
  ∑ i, ∑ k, fderiv ℝ ψ x (Pi.single i (EuclideanSpace.single k 1)) ^ 2 / (2 * mass i)

noncomputable def Particles.energy {N : ℕ} (S : Particles N) (ψ : (Fin N → Space) → ℝ) : ℝ :=
  ∫ x, (kinetic S.mass ψ x + S.potential x * ψ x ^ 2)

noncomputable def Particles.groundEnergy {N : ℕ} (S : Particles N) : ℝ :=
  sInf (S.energy '' {ψ | S.IsState ψ})

/-- The Pauli principle for electrons, of which the first `up` have spin up and the rest spin down. -/
def Pauli {N : ℕ} (up : ℕ) (ψ : (Fin N → Space) → ℝ) : Prop :=
  ∀ i j : Fin N, i ≠ j → (i.val < up ↔ j.val < up) → ∀ x, ψ (x ∘ Equiv.swap i j) = -ψ x

/-- The Coulomb energy of electrons at `x`, among nuclei given as (charge, position). -/
noncomputable def coulomb {N : ℕ} (nuclei : List (ℝ × Space)) (x : Fin N → Space) : ℝ :=
  ∑ i, ((∑ j ∈ Finset.Iio i, 1 / ‖x i - x j‖) - (nuclei.map fun n => n.1 / ‖x i - n.2‖).sum)

/-- The Coulomb repulsion of the nuclei, with each pair counted once. -/
noncomputable def nuclearRepulsion : List (ℝ × Space) → ℝ
  | [] => 0
  | n :: rest => (rest.map fun m => n.1 * m.1 / ‖n.2 - m.2‖).sum + nuclearRepulsion rest

/-- `N` electrons, `up` of them with spin up, among fixed nuclei. -/
noncomputable def molecule (N up : ℕ) (nuclei : List (ℝ × Space)) : Particles N where
  mass _ := 1
  potential x := coulomb nuclei x + nuclearRepulsion nuclei
  Allowed := Pauli up

/-- The same particles, with a further condition on their wave function. -/
def Particles.restrict {N : ℕ} (S : Particles N) (P : ((Fin N → Space) → ℝ) → Prop) : Particles N :=
  { S with Allowed := fun ψ => S.Allowed ψ ∧ P ψ }

/-- The same particles, with `V` added to their potential energy. -/
def Particles.perturb {N : ℕ} (S : Particles N) (V : (Fin N → Space) → ℝ) : Particles N :=
  { S with potential := fun x => S.potential x + V x }

/-- The energy levels, by the min-max principle. They are counted from 0, with multiplicity. -/
noncomputable def Particles.level {N : ℕ} (S : Particles N) (k : ℕ) : ℝ :=
  sInf {E | ∃ ψ : Fin (k + 1) → (Fin N → Space) → ℝ, ∀ c : Fin (k + 1) → ℝ, ∑ a, c a ^ 2 = 1 →
    S.IsState (∑ a, c a • ψ a) ∧ S.energy (∑ a, c a • ψ a) ≤ E}

noncomputable def mean {N : ℕ} (f ψ : (Fin N → Space) → ℝ) : ℝ :=
  ∫ x, f x * ψ x ^ 2

/-- The value of `A` in the ground state, or its least value if there are several: the lower limit of
`A ψ` as the energy of `ψ` tends to the lowest. -/
noncomputable def Particles.groundValue {N : ℕ} (S : Particles N) (A : ((Fin N → Space) → ℝ) → ℝ) : ℝ :=
  sSup {a | ∃ ε > 0, ∀ ψ, S.IsState ψ → S.energy ψ ≤ S.groundEnergy + ε → a ≤ A ψ}

noncomputable def nuclei : List (ℝ × Space) :=
  [(3, !₂[0, 0, 4.021]), (4, !₂[0, 0, -1.899]), (1, !₂[0, 0, -4.465])]

noncomputable def quantity : ℝ :=
  (molecule 8 4 nuclei).groundEnergy

def Claim (bound : ℝ) : Prop :=
  bound ≤ quantity
```

## Numerical facts

These assertions were checked in ball arithmetic. The proof assumes them, as the proposition `Facts` about exact real numbers, with their definitions in the namespace `Numerics`. A body of `...` stands for an array in the certificate.

```python
def ka(i:Nat)->Real: ...
def kb(i:Nat,j:Nat)->Real: ...
def kc(i:Nat)->Real: ...
def kd(i:Nat,j:Nat,k:Nat)->Real: ...
def tt(i:Nat)->Real: ...
def mm()->Real: ...
def rad(i:Nat)->Real: ...
def kn(i:Nat,j:Nat)->Real: ...
def fc(i:Nat,j:Nat)->Real: ...
def ex(i:Nat)->Real: ...
def ce(i:Nat)->Real: ...
def co(i:Nat,j:Nat)->Real: ...
def pm(i:Nat,j:Nat)->Nat: ...
def sw(i:Nat,j:Nat,k:Nat)->Nat: ...
def sg(i:Nat)->Nat: ...
def Z(i:Nat)->Real:
    return 3 if i==0 else 4 if i==1 else 1
def zz(i:Nat)->Real:
    return 4.021 if i==0 else -1.899 if i==1 else -4.465
def nn(p:Real)->Real:
    return sqrt(pi/p)**3
def ee(a:Real,b:Real,s:Real)->Real:
    return exp(-(a*b/(a+b))*s)
def ov(a:Real,b:Real,s:Real)->Real:
    return ee(a,b,s)*nn(a+b)
def cb(p:Real,s:Real)->Real:
    return 2*pi/p*boys(0,p*s)
def pp(i:Nat,j:Nat)->Real:
    return ex(i)+ex(j)
def pc(i:Nat,j:Nat)->Real:
    return (ex(i)*ce(i)+ex(j)*ce(j))/pp(i,j)
@table(4,4,20,20)
def dd(m:Nat,n:Nat,i:Nat,j:Nat)->Real:
    return co(m,i)*co(n,j)*ee(ex(i),ex(j),(ce(i)-ce(j))**2)
@table(4,4)
def SS(m:Nat,n:Nat)->Real:
    return sum(dd(m,n,i,j)*nn(pp(i,j)) for i in range(20) for j in range(20))
@table(4,4,3)
def TT(m:Nat,n:Nat,k:Nat)->Real:
    return sum(dd(m,n,i,j)*(4*ex(i)*ex(j))*((1/(2*pp(i,j))+((pc(i,j)-ce(i))*(pc(i,j)-ce(j)) if k==2 else 0))*nn(pp(i,j))) for i in range(20) for j in range(20))
@table(4,4,3)
def VV(m:Nat,n:Nat,k:Nat)->Real:
    return sum(dd(m,n,i,j)*cb(pp(i,j),(pc(i,j)-zz(k))**2) for i in range(20) for j in range(20))
@table(20,20,20,20)
def er(i:Nat,j:Nat,k:Nat,l:Nat)->Real:
    return nn(pp(i,j)+pp(k,l))*cb(pp(i,j)*pp(k,l)/(pp(i,j)+pp(k,l)),(pc(i,j)-pc(k,l))**2)
@table(4,4,4,4)
def GG(m:Nat,n:Nat,M:Nat,N:Nat)->Real:
    return sum(dd(m,n,i,j)*sum(dd(M,N,k,l)*er(i,j,k,l) for k in range(20) for l in range(20)) for i in range(20) for j in range(20))
def sn(m:Nat)->Real:
    return 1 if sg(m)==0 else -1
def rest(m:Nat,n:Nat,i:Nat)->Real:
    return prod(1 if l==i else SS(pm(m,l),pm(n,l)) for l in range(8))
def rest2(m:Nat,n:Nat,i:Nat,j:Nat)->Real:
    return prod(1 if l==i or l==j else SS(pm(m,l),pm(n,l)) for l in range(8))
def mass(N:Nat)->Real:
    return sum(sn(m)*sn(n)*prod(SS(pm(m,l),pm(n,l)) for l in range(8)) for m in range(N) for n in range(N))
def kin(i:Nat,k:Nat)->Real:
    return sum(sn(m)*sn(n)*(TT(pm(m,i),pm(n,i),k)*rest(m,n,i)) for m in range(576) for n in range(576))
def att(i:Nat,k:Nat)->Real:
    return sum(sn(m)*sn(n)*(VV(pm(m,i),pm(n,i),k)*rest(m,n,i)) for m in range(576) for n in range(576))
def rep(i:Nat,j:Nat)->Real:
    return sum(sn(m)*sn(n)*(GG(pm(m,i),pm(n,i),pm(m,j),pm(n,j))*rest2(m,n,i,j)) for m in range(576) for n in range(576))
def gr(n:Nat)->Real:
    return n/100000+(n/400000)**40
def b1(i:Nat,j:Nat,r:Real)->Real:
    return max(kn(i,j)-r,0)
def fl(i:Nat,r:Real,s:Real)->Real:
    return sum(min(fc(i,j)*b1(i,j,r)**2,fc(i,j)*b1(i,j,s)**2) for j in range(24))
def fh(i:Nat,r:Real,s:Real)->Real:
    return sum(max(fc(i,j)*b1(i,j,r)**2,fc(i,j)*b1(i,j,s)**2) for j in range(24))
def dh(i:Nat,r:Real,s:Real)->Real:
    return sum(max(fc(i,j)*b1(i,j,r),fc(i,j)*b1(i,j,s)) for j in range(24))
def uu(i:Nat,r:Real)->Real:
    return sum(kc(k)*sum(kd(k,i,j)*ov(ka(k),kb(k,j),r**2) for j in range(5)) for k in range(14))
def ww(r:Real)->Real:
    return sum(kc(k)*ov(ka(k),ka(k),r**2) for k in range(14))
def DD(k:Nat)->Real:
    return sum(kd(k,i,j)*kd(k,m,n)*ov(kb(k,j),kb(k,n),(zz(i)-zz(m))**2) for i in range(3) for j in range(5) for m in range(3) for n in range(5))
def ba(i:Nat,r:Real,s:Real)->Real:
    return 2*uu(i,s)+tt(i)+(mm() if s<rad(i) else 0)-max(fl(i,r,s)**2,fh(i,r,s)**2)/2
def lin(a:Real,r:Real,s:Real)->Real:
    return min(a*r,a*s)
def cell(i:Nat,r:Real,s:Real,a:Real,b:Real)->Real:
    return a-Z(i)+min(lin(b-dh(i,r,s),r,s),lin(b,r,s)+a/2)
assert all(0<ex(i) for i in range(20))
assert all(sw(i,j,m)<576 and sw(i,j,sw(i,j,m))==m and sg(sw(i,j,m))+sg(m)==1 and all(pm(sw(i,j,m),j if k==i else i if k==j else k)==pm(m,k) for k in range(8)) or i==j or i//4!=j//4 for i in range(8) for j in range(8) for m in range(576))
assert all(0<ka(k) and 0<kc(k) and all(0<kb(k,j) and all(0<=kd(k,i,j) for i in range(3)) for j in range(5)) for k in range(14))
assert 0<=mm() and rad(0)+rad(1)<=5.92 and rad(0)+rad(2)<=8.486 and rad(1)+rad(2)<=2.566
assert all(rad(i)<=1400 and 0<=tt(i) and Z(i)<=1400*tt(i) and all(kn(i,j)<=rad(i) for j in range(24)) for i in range(3))
assert sum(kc(k)*nn(ka(k)+ka(k))/(ka(k)*ka(k)/(ka(k)+ka(k))) for k in range(14))<=700
assert all(2*ww(gr(n))*gr(n+1)<=1 for n in range(480000))
assert all(0<=cell(i,gr(n),gr(n+1),fl(i,gr(n),gr(n+1)),ba(i,gr(n),gr(n+1))) for n in range(480000) for i in range(3))
assert show(8*(mm()+sum(tt(i) for i in range(3))+ww(0))+sum(kc(k)*DD(k) for k in range(14)))<=42.45051
assert 0<mass(576)
assert show((sum(kin(i,k)/2 for i in range(8) for k in range(3))+sum(sum(rep(i,j) if j<i else 0 for j in range(8))-sum(Z(k)*att(i,k) for k in range(3)) for i in range(8)))/mass(576))<=-26.51465
```

The certificate's arrays, by value or by size: ka: 14; kb: 14 × 5; kc: 14; kd: 14 × 3 × 5; tt = [0.003579080967391343, 0.004565273644798633, 0.0035000013307111403]; mm = 0.9347407136606438; rad = [4.146404110711771, 1.7725958892882283, 0.7933041107117718]; kn: 3 × 24; fc: 3 × 24; ex: 20; ce: 20; co: 4 × 20; pm: 576 × 8; sw: 8 × 8 × 576; sg: 576.

The calls to `show` printed:

```text
[42.44787789419765872643341 +/- 4.32e-24]
[-26.51467426427897669905843 +/- 4.46e-24]
```

## Proof

Comments that start with `-->` or `/->` are Lean's own output: what is new in the first goal and its hypotheses before the next tactic, apart from very long entries. In them, … is a subterm that hasn't changed since that goal or hypothesis was last shown.

```lean
noncomputable section
open Numerics Real Finset Filter Topology
set_option maxHeartbeats 400000
abbrev X := Fin 8 → Space
section
variable {α ι : Type} [MeasureSpace α] {f h : α → ℝ} {a b : ℝ}
structure HI (f : α → ℝ) (a : ℝ) : Prop where
 i : Integrable f
 e : ∫ x, f x = a
lemma HI.to (H : HI f a) (e : ∀ x, h x=f x) (v : b=a) : HI h b := by rwa [funext e,v]
lemma HI.mul (H : HI f a) (c : ℝ) : HI (fun x=>c*f x) (c*a) := ⟨H.i.const_mul c,by rw [integral_const_mul,H.e]⟩
lemma HI.add (H : HI f a) (K : HI h b) : HI (fun x=>f x+h x) (a+b) := ⟨H.i.add K.i,by rw [integral_add H.i K.i,H.e,K.e]⟩
lemma HI.sub (H : HI f a) (K : HI h b) : HI (fun x=>f x-h x) (a-b) := ⟨H.i.sub K.i,by rw [integral_sub H.i K.i,H.e,K.e]⟩
lemma hs {s : Finset ι} {f : ι → α → ℝ} {a : ι → ℝ} (H : ∀ i∈s,HI (f i) (a i)) : HI (fun x=>∑ i∈s,f i x) (∑ i∈s,a i) :=
 ⟨integrable_finset_sum _ fun i h=>(H i h).i,by rw [integral_finset_sum _ fun i h=>(H i h).i];exact sum_congr rfl fun i h=>(H i h).e⟩
lemma hss {s : Finset ι} {f h : ι → α → ℝ} {a : ι → ι → ℝ} (H : ∀ i∈s,∀ j∈s,HI (fun x=>f i x*h j x) (a i j)) : HI (fun x=>(∑ i∈s,f i x)*∑ i∈s,h i x) (∑ i∈s,∑ j∈s,a i j) := by
 simp only [sum_mul_sum];/-> ⊢ HI (fun x => ∑ i ∈ s, ∑ j ∈ s, f i x * h j x) (∑ i ∈ s, ∑ j ∈ s, a i j) -/ exact hs fun i h=>hs (H i h)
variable [SigmaFinite (volume : Measure α)]
lemma hp {n} {f : Fin n → α → ℝ} {a : Fin n → ℝ} (H : ∀ i,HI (f i) (a i)) : HI (fun x : Fin n → α=>∏ i,f i (x i)) (∏ i,a i) := …  -- left out, as it's much like another proof
lemma hp1 {n} {f : Fin (n+1) → α → ℝ} {a : Fin (n+1) → ℝ} (H : ∀ i,HI (f i) (a i)) (i) (K : HI h b) : HI (fun x : Fin (n+1) → α=>h (x i)*∏ l,f (i.succAbove l) (x (i.succAbove l))) (b*∏ l,if l=i then 1 else a l) := by
 apply (hp (f:=fun l=>if l=i then h else f l) (a:=fun l=>if l=i then b else a l) (by intro l;split_ifs;exacts [K,H l])).to <;> simp [Fin.prod_univ_succAbove _ i]
lemma HI.mp {β : Type} [MeasureSpace β] (H : HI f a) (e : β ≃ᵐ α) (m : MeasurePreserving e) : HI (fun x=>f (e x)) a :=
 ⟨(m.integrable_comp_emb e.measurableEmbedding).2 H.i,(m.integral_comp' f).trans H.e⟩
end
def C (z : ℝ) : Space := !₂[0,0,z]
lemma ns (x : Space) : ‖x‖^2=x 0^2+x 1^2+x 2^2 := by simp [EuclideanSpace.norm_sq_eq,Fin.sum_univ_three]
lemma cs (a b) : ‖C a-C b‖^2=(a-b)^2 := by simp [ns,C]
lemma cn (a b) : ‖C a-C b‖=|a-b| := by rw [←sqrt_sq_eq_abs,←cs,sqrt_sq (norm_nonneg _)]
def g (a : ℝ) (A x : Space) := exp (-a*‖x-A‖^2)
lemma g0 {p} (h : 0<p) : HI (fun x:ℝ=>exp (-p*x^2)) √(π/p) := ⟨integrable_exp_neg_mul_sq h,integral_gaussian p⟩
lemma g2 {p} (h : 0<p) (u v : ℝ) : HI (fun x:ℝ=>(x+u)*(x+v)*exp (-p*x^2)) ((1/(2*p)+u*v)*√(π/p)) := by
 have a:=(g0 h).i
 --> a : Integrable (fun x => rexp (-p * x ^ 2)) volume
 have b:=integrable_mul_exp_neg_mul_sq h
 --> b : Integrable (fun x => x * rexp (-p * x ^ 2)) volume
 have c:=integrable_rpow_mul_exp_neg_mul_sq h (s:=2) (by norm_num)
 --> c : Integrable (fun x => x ^ 2 * rexp (-p * x ^ 2)) volume
 have d:=a.sub ((c.add (b.const_mul (u+v))).const_mul (2*p))
 --> d : Integrable ((fun x => rexp (-p * x ^ 2)) - fun x => 2 * p * ((fun x => x ^ 2 * rexp (-p * x ^ 2)) + fun x => (u + v) * (x * rexp (-p * x ^ 2))) x) volume
 have e:=integral_eq_zero_of_hasDerivAt_of_integrable (fun x=>by
  --> x : ℝ
  --> ⊢ HasDerivAt ((fun x => x * rexp (-p * x ^ 2)) + fun x => (u + v) * rexp (-p * x ^ 2)) (((fun x => rexp (-p * x ^ 2)) - fun x => 2 * p * ((fun x => x ^ 2 * rexp (-p * x ^ 2)) + fun x => (u + v) * (x * rexp (-p * x ^ 2))) x) x) x
  have k:=((hasDerivAt_pow 2 x).const_mul (-p)).exp
  --> k : HasDerivAt (fun x => rexp (-p * x ^ 2)) (rexp (-p * x ^ 2) * (-p * (↑2 * x ^ (2 - 1)))) x
  exact (((hasDerivAt_id x).mul k).add (k.const_mul (u+v))).congr_deriv (by simp;ring)) d (b.add (a.const_mul (u+v)))
 --> e : ∫ (x : ℝ), ((fun x => rexp (-p * x ^ 2)) - fun x => 2 * p * ((fun x => x ^ 2 * rexp (-p * x ^ 2)) + fun x => (u + v) * (x * rexp (-p * x ^ 2))) x) x = 0
 apply (((g0 h).mul (1/(2*p)+u*v)).sub ((HI.mk d e).mul (1/(2*p)))).to
 --> ⊢ ∀ (x : ℝ), … = (1 / (2 * p) + u * v) * rexp (-p * x ^ 2) - 1 / (2 * p) * ((fun x => rexp (-p * x ^ 2)) - fun x => 2 * p * ((fun x => x ^ 2 * rexp (-p * x ^ 2)) + fun x => (u + v) * (x * rexp (-p * x ^ 2))) x) x
 · intro x;simp;field_simp;/-> x : ℝ  ⊢ (x + u) * (x + v) * p * 2 = 1 + u * v * p * 2 - (1 - x * p * 2 * (x + (u + v))) -/ ring
 --> ⊢ (1 / (2 * p) + u * v) * √(π / p) = (1 / (2 * p) + u * v) * √(π / p) - 1 / (2 * p) * 0
 · ring
lemma sp {f : (Fin 3 → ℝ) → ℝ} {a} (H : HI f a) (A : Space) : HI (fun x : Space=>f (x-A).ofLp) a :=
 (H.mp (MeasurableEquiv.toLp 2 _).symm (PiLp.volume_preserving_ofLp _)).mp (MeasurableEquiv.subRight A) (measurePreserving_sub_right _ A)
lemma gi {p} (h : 0<p) (A) : HI (g p A) (nn p) := by
 apply (sp (hp fun _=>g0 h) A).to
 · intro x;simp only [g,ns,Fin.prod_univ_three,mul_add,exp_add]
 · simp [nn]
lemma gm {p} (h : 0<p) (A : Space) (k) (u v : ℝ) : HI (fun x:Space=>(x k-A k+u)*(x k-A k+v)*g p A x) ((1/(2*p)+u*v)*nn p) := by
 apply (sp (hp1 (fun _=>g0 h) k (g2 h u v)) A).to
 --> ⊢ ∀ (x : Space), … = ((x - A).ofLp k + u) * ((x - A).ofLp k + v) * rexp (-p * (x - A).ofLp k ^ 2) * ∏ l, rexp (-p * (x - A).ofLp (k.succAbove l) ^ 2)
 · intro x;rw [g,EuclideanSpace.norm_sq_eq,mul_sum,exp_sum,Fin.prod_univ_succAbove _ k];/-> x : Space  ⊢ … * (rexp (-p * ‖(x - A).ofLp k‖ ^ 2) * ∏ i, rexp (-p * ‖(x - A).ofLp (k.succAbove i)‖ ^ 2)) = … -/ simp [mul_assoc]
 --> ⊢ (1 / (2 * p) + u * v) * nn p = (1 / (2 * p) + u * v) * √(π / p) * ∏ l, if l = k then 1 else √(π / p)
 · simp only [Fin.prod_univ_succAbove _ k,Fin.succAbove_ne,if_true,if_false,Fin.prod_univ_two,nn];/-> ⊢ (1 / (2 * p) + u * v) * √(π / p) ^ 3 = (1 / (2 * p) + u * v) * √(π / p) * (1 * (√(π / p) * √(π / p))) -/ ring
lemma gg {a b} (h : 0<a+b) (A B x) : g a A x*g b B x=ee a b (‖A-B‖^2)*g (a+b) ((a+b)⁻¹ • (a • A+b • B)) x := by
 simp only [g,ee,←exp_add,ns];congr 1;simp;field_simp;ring
lemma go {a b} (h : 0<a+b) (A B) : HI (fun x=>g a A x*g b B x) (ov a b (‖A-B‖^2)) := ((gi h _).mul _).to (gg h A B) rfl
lemma bo {p} (h : 0<p) (s) : IntegrableOn (fun t=>ov p (t^2) s) (Set.Ioi 0) ∧ ∫ t in Set.Ioi 0,ov p (t^2) s=√π/2*cb p s := by
 let B:=fun u=>∫ t in (0:ℝ)..u,exp (-(p*s)*t^2)
 have b (u) : HasDerivAt B (exp (-(p*s)*u^2)) u := (Continuous.integral_hasStrictDerivAt (f:=fun t=>exp (-(p*s)*t^2)) (by fun_prop) 0 u).hasDerivAt
 have d (t) (_:t∈Set.Ici (0:ℝ)) : HasDerivAt (fun t=>√π^3/p*B (t/√(p+t^2))) (ov p (t^2) s) t := by
  have q:0<p+t^2:=by positivity
  have r:=sqrt_pos.2 q
  --> r : 0 < √(p + t ^ 2)
  apply (((b _).comp t ((hasDerivAt_id t).div (((hasDerivAt_pow 2 t).const_add p).sqrt q.ne') r.ne')).const_mul (√π^3/p)).congr_deriv
  --> ⊢ √π ^ 3 / p * (rexp (-(p * s) * (id / fun y => √(p + y ^ 2)) t ^ 2) * ((1 * √(p + t ^ 2) - id t * (↑2 * t ^ (2 - 1) / (2 * √(p + t ^ 2)))) / √(p + t ^ 2) ^ 2)) = ov p (t ^ 2) s
  simp [ov,ee,nn,div_pow,sq_sqrt q.le,sqrt_div pi_pos.le]
  --> ⊢ √π ^ 3 / p * (rexp (-(p * s * (t ^ 2 / (p + t ^ 2)))) * ((√(p + t ^ 2) - t * (2 * t / (2 * √(p + t ^ 2)))) / (p + t ^ 2))) = rexp (-(p * t ^ 2 / (p + t ^ 2) * s)) * (√π ^ 3 / √(p + t ^ 2) ^ 3)
  field_simp
  --> ⊢ √(p + t ^ 2) ^ 2 * (√(p + t ^ 2) ^ 2 - t ^ 2) = p * (p + t ^ 2)
  simp only [sq_sqrt q.le];/-> ⊢ (p + t ^ 2) * (p + t ^ 2 - t ^ 2) = p * (p + t ^ 2) -/ ring
 have l : Tendsto (fun t=>t/√(p+t^2)) atTop (𝓝 1) := by
  have k:=((((tendsto_pow_atTop (α:=ℝ) two_ne_zero).const_div_atTop p).add_const 1).sqrt).inv₀ (by simp)
  --> k : Tendsto (fun x => (√(p / x ^ 2 + 1))⁻¹) atTop (𝓝 (√(0 + 1))⁻¹)
  simp only [zero_add,sqrt_one,inv_one] at k
  --> k : Tendsto (fun x => (√(p / x ^ 2 + 1))⁻¹) atTop (𝓝 1)
  apply k.congr';filter_upwards [eventually_gt_atTop 0] with t ht
  --> t : ℝ;  ht : 0 < t  ⊢ (√(p / t ^ 2 + 1))⁻¹ = t / √(p + t ^ 2)
  rw [div_add_one (by positivity),sqrt_div (by positivity),sqrt_sq ht.le,inv_div]
 have L:=((b 1).continuousAt.tendsto.comp l).const_mul (√π^3/p)
 --> L : Tendsto (fun x => √π ^ 3 / p * (B ∘ fun t => t / √(p + t ^ 2)) x) atTop (𝓝 (√π ^ 3 / p * B 1))
 have n (t) (_:t∈Set.Ioi (0:ℝ)) : 0 ≤ ov p (t^2) s:=by unfold ov ee nn;/-> ⊢ 0 ≤ rexp (-(p * t ^ 2 / (p + t ^ 2)) * s) * √(π / (p + t ^ 2)) ^ 3 -/ positivity
 refine ⟨integrableOn_Ioi_deriv_of_nonneg' d n L,?_⟩
 --> ⊢ ∫ (t : ℝ) in Set.Ioi 0, ov p (t ^ 2) s = √π / 2 * cb p s
 rw [integral_Ioi_of_hasDerivAt_of_nonneg' d n L,pow_succ,sq_sqrt pi_pos.le];simp [B,cb,boys];/-> ⊢ π * √π / p * ∫ (t : ℝ) in 0..1, rexp (-(p * s * t ^ 2)) = √π / 2 * (2 * π / p * ∫ (t : ℝ) in 0..1, rexp (-(p * s * t ^ 2))) -/ ring
lemma cou {α:Type} [MeasureSpace α] [SFinite (volume:Measure α)] {W d:α→ℝ} {p s K} (h:0<p) (m:Measurable W) (md:Measurable d) (w:∀ x,0 ≤ W x) (d0:∀ x,0 ≤ d x) (H:∀ t,0 ≤ t→HI (fun x=>W x*exp (-t*d x^2)) (K*ov p t s)) : HI (fun x=>W x/d x) (K*cb p s) := by
 let F:=fun (t:ℝ) x=>W x*exp (-t^2*d x^2)
 have J (t):HI (F t) _:=H _ (sq_nonneg t)
 --> J : ∀ (t : ℝ), HI (F t) (K * ov p (t ^ 2) s)
 have n (t x):‖F t x‖=F t x:=norm_of_nonneg (mul_nonneg (w x) (exp_pos _).le)
 have I:Integrable (Function.uncurry F) ((volume.restrict (Set.Ioi 0)).prod volume):=by
  refine (integrable_prod_iff (Measurable.aestronglyMeasurable (by unfold F Function.uncurry;fun_prop))).2 ⟨.of_forall fun t=>(J t).i,?_⟩
  --> ⊢ Integrable (fun x => ∫ (y : α), ‖Function.uncurry F (x, y)‖) (volume.restrict (Set.Ioi 0))
  simp only [Function.uncurry,n,(J _).e];/-> ⊢ Integrable (fun x => K * ov p (x ^ 2) s) (volume.restrict (Set.Ioi 0)) -/ exact (bo h s).1.const_mul K
 have e:=(integral_integral_swap I).symm
 --> e : ∫ (y : α), ∫ (x : ℝ) in Set.Ioi 0, F x y = ∫ (x : ℝ) in Set.Ioi 0, ∫ (y : α), F x y
 simp only [(J _).e,integral_const_mul,(bo h s).2] at e
 --> e : ∫ (y : α), ∫ (x : ℝ) in Set.Ioi 0, F x y = K * (√π / 2 * cb p s)
 apply ((HI.mk I.integral_prod_right e).mul (2/√π)).to
 --> ⊢ ∀ (x : α), W x / d x = 2 / √π * ∫ (x_1 : ℝ) in Set.Ioi 0, Function.uncurry F (x_1, x)
 · intro x
   --> x : α
   have q (t:ℝ): -t^2*d x^2= -(d x^2)*t^2:=by ring
   simp only [Function.uncurry,F,q,integral_const_mul,integral_gaussian_Ioi,sqrt_div pi_pos.le,sqrt_sq (d0 x)];/-> ⊢ W x / d x = 2 / √π * (W x * (√π / d x / 2)) -/ field_simp
 --> ⊢ K * cb p s = 2 / √π * (K * (√π / 2 * cb p s))
 · field_simp
lemma c1 {p} (h:0<p) (A B) : HI (fun x=>g p A x/‖x-B‖) (cb p (‖A-B‖^2)) := by
 rw [←one_mul (cb _ _)]
 --> ⊢ HI (fun x => g p A x / ‖x - B‖) (1 * cb p (‖A - B‖ ^ 2))
 exact cou h (by unfold g;fun_prop) (by fun_prop) (fun _=>(exp_pos _).le) (fun _=>norm_nonneg _) fun t ht=>(go (a:=p) (b:=t) (by linarith) A B).to (fun _=>rfl) (one_mul _)
lemma c2 {p q} (h:0<p) (k:0<q) (A B) : HI (fun x:Space×Space=>g p A x.1*g q B x.2/‖x.1-x.2‖) (nn (p+q)*cb (p*q/(p+q)) (‖A-B‖^2)) := by
 refine cou (by positivity) (by unfold g;fun_prop) (by fun_prop) (by intro x;unfold g;positivity) (fun _=>norm_nonneg _) fun t ht=>?_
 --> t : ℝ;  ht : 0 ≤ t
 --> ⊢ HI (fun x => g p A x.1 * g q B x.2 * rexp (-t * ‖x.1 - x.2‖ ^ 2)) (nn (p + q) * ov (p * q / (p + q)) t (‖A - B‖ ^ 2))
 have I:Integrable (fun x:Space×Space=>g p A x.1*g q B x.2*exp (-t*‖x.1-x.2‖^2)) (volume.prod volume):=
  ((gi h A).i.mul_prod (gi k B).i).mul_bdd (c:=1) (by fun_prop) (.of_forall fun x=>by simp;/-> x : Space × Space  ⊢ 0 ≤ t * ‖x.1 - x.2‖ ^ 2 -/ positivity)
 refine ⟨I,(integral_prod _ I).trans ?_⟩
 --> ⊢ ∫ (x : Space) (y : Space), g p A (x, y).1 * g q B (x, y).2 * rexp (-t * ‖(x, y).1 - (x, y).2‖ ^ 2) = nn (p + q) * …
 have J (x):HI (fun y=>g p A x*g q B y*exp (-t*‖x-y‖^2)) (nn (q+t)*(g p A x*g (q*t/(q+t)) B x)):=by
  apply ((go (a:=q) (b:=t) (by linarith) B x).mul (g p A x)).to
  --> ⊢ ∀ (x_1 : Space), g p A x * g q B x_1 * rexp (-t * ‖x - x_1‖ ^ 2) = g p A x * (g q B x_1 * g t x x_1)
  · intro y;simp only [g,norm_sub_rev x y];/-> y : Space  ⊢ rexp (-p * ‖x - A‖ ^ 2) * rexp (-q * ‖y - B‖ ^ 2) * rexp (-t * ‖y - x‖ ^ 2) = rexp (-p * ‖x - A‖ ^ 2) * (rexp (-q * ‖y - B‖ ^ 2) * rexp (-t * ‖y - x‖ ^ 2)) -/ ring
  --> ⊢ nn (q + t) * (g p A x * g (q * t / (q + t)) B x) = g p A x * ov q t (‖B - x‖ ^ 2)
  · simp only [ov,ee,g,norm_sub_rev B x];/-> ⊢ nn (q + t) * (rexp (-p * ‖x - A‖ ^ 2) * rexp (-(q * t / (q + t)) * ‖x - B‖ ^ 2)) = rexp (-p * ‖x - A‖ ^ 2) * (rexp (-(q * t / (q + t)) * ‖x - B‖ ^ 2) * nn (q + t)) -/ ring
 simp only [(J _).e]
 --> ⊢ ∫ (x : Space), nn (q + t) * (g p A x * g (q * t / (q + t)) B x) = …
 rw [((go (by positivity) A B).mul _).e]
 --> ⊢ nn (q + t) * ov p (q * t / (q + t)) (‖A - B‖ ^ 2) = nn (p + q) * ov (p * q / (p + q)) t (‖A - B‖ ^ 2)
 have a:nn (q+t)*nn (p+q*t/(q+t))=nn (p+q)*nn (p*q/(p+q)+t):=by
  simp only [nn,←mul_pow];rw [←sqrt_mul (by positivity),←sqrt_mul (by positivity)];congr 2;field_simp;/-> ⊢ q * p + t * (p + q) = (q + t) * p + q * t -/ ring
 unfold ov;rw [mul_left_comm,a,mul_left_comm];unfold ee;congr 5;field_simp;/-> ⊢ t * (p * q + t * (p + q)) = t * (p * (q + t) + q * t) -/ ring
def ph (m) (x) := ∑ i∈range 20,co m i*g (ex i) (C (ce i)) x
def dp (m) (k:Fin 3) (x:Space) := ∑ i∈range 20,(-2*ex i*(x k-C (ce i) k))*(co m i*g (ex i) (C (ce i)) x)
def ps (x:X) := ∑ m∈range 576,sn m*∏ l:Fin 8,ph (pm m l) (x l)
abbrev ev (k:Fin 3):Space:=EuclideanSpace.single k 1
abbrev vv (i:Fin 8) (k:Fin 3):X:=Pi.single i (ev k)
lemma dn (x A:Space) (k):HasDerivAt (fun t:ℝ=>‖x+t • ev k-A‖^2) (2*(x k-A k)) 0:=by
 apply ((((hasDerivAt_id (0:ℝ)).smul_const (ev k)).const_add x).sub_const A).norm_sq.congr_deriv
 simp [ev,EuclideanSpace.inner_single_right]
@[fun_prop] lemma gs (a A):ContDiff ℝ (⊤:ℕ∞) (g a A):=(contDiff_const.mul ((contDiff_id.sub contDiff_const).norm_sq ℝ)).exp
lemma sm:ContDiff ℝ (⊤:ℕ∞) ps:=by unfold ps ph;/-> ⊢ ContDiff ℝ ↑⊤ fun x => ∑ m ∈ range 576, sn m * ∏ l, ∑ i ∈ range 20, co (pm m ↑l) i * g (ex i) (C (ce i)) (x l) -/ fun_prop
lemma dps (x i k):fderiv ℝ ps x (vv i k)=∑ m∈range 576,sn m*(dp (pm m i) k (x i)*∏ l,ph (pm m (i.succAbove l)) (x (i.succAbove l))):=by
 apply HasDerivAt.unique ((sm.differentiable (by simp) x).hasFDerivAt.hasLineDerivAt (vv i k))
 --> ⊢ HasDerivAt (fun t => ps (x + t • vv i k)) (∑ m ∈ range 576, …) 0
 simp only [ps,Fin.prod_univ_succAbove _ i,vv,Pi.add_apply,Pi.smul_apply,Pi.single_apply,Fin.succAbove_ne,if_true,if_false,smul_zero,add_zero]
 --> ⊢ HasDerivAt (fun t => ∑ x_1 ∈ range 576, sn x_1 * (ph (pm x_1 ↑i) (x i + t • ev k) * ∏ x_2, ph (pm x_1 ↑(i.succAbove x_2)) (x (i.succAbove x_2)))) … 0
 refine .fun_sum fun m _=>.const_mul _ (.mul_const (.fun_sum fun j _=>?_) _)
 --> m : ℕ;  x✝¹ : m ∈ range 576;  j : ℕ;  x✝ : j ∈ range 20
 --> ⊢ HasDerivAt (fun y => co (pm m ↑i) j * g (ex j) (C (ce j)) (x i + y • ev k)) (-2 * ex j * ((x i).ofLp k - (C (ce j)).ofLp k) * (co (pm m ↑i) j * g (ex j) (C (ce j)) (x i))) 0
 apply (((dn _ _ k).const_mul _).exp.const_mul _).congr_deriv
 --> ⊢ co (pm m ↑i) j * (rexp (-ex j * ‖x i + 0 • ev k - C (ce j)‖ ^ 2) * (-ex j * (2 * ((x i).ofLp k - (C (ce j)).ofLp k)))) = … * …
 simp [g];/-> ⊢ co (pm m ↑i) j * (rexp (-(ex j * ‖x i - C (ce j)‖ ^ 2)) * (ex j * …)) = 2 * ex j * ((x i).ofLp k - (C (ce j)).ofLp k) * (co (pm m ↑i) j * rexp (-(ex j * ‖x i - C (ce j)‖ ^ 2))) -/ ring
abbrev M:=molecule 8 4 nuclei
def nu:ℝ:=12/5.92+3/8.486+4/2.566
lemma pot (x:X):M.potential x=(∑ i,((∑ j∈Iio i,1/‖x i-x j‖)-∑ k∈range 3,Z k/‖x i-C (zz k)‖))+nu:=by
 have e:nuclei=[(3,C 4.021),(4,C (-1.899)),(1,C (-4.465))]:=rfl
 show coulomb _ _+_=_
 --> ⊢ coulomb nuclei x + nuclearRepulsion nuclei = …
 congr 1
 --> ⊢ coulomb nuclei x = ∑ i, (∑ j < i, 1 / ‖x i - x j‖ - ∑ k ∈ range 3, Z k / ‖x i - C (zz k)‖)
 · simp [coulomb,e,sum_range_succ,Z,zz,add_assoc]
 --> ⊢ nuclearRepulsion nuclei = nu
 · norm_num [e,nuclearRepulsion,cn,nu]
lemma potm (x:X) (w):M.potential x*w=(∑ i,((∑ j∈Iio i,w/‖x i-x j‖)-∑ k∈range 3,Z k*(w/‖x i-C (zz k)‖)))+nu*w:=by
 simp only [pot,add_mul,sum_mul,sub_mul,div_mul_eq_mul_div,one_mul,mul_div_assoc']
lemma hp2 {f:Fin 8→Space→ℝ} {a:Fin 8→ℝ} (H:∀ i,HI (f i) (a i)) {i j b} (n:j≠i) (K:HI (fun x:Space×Space=>f i x.1*f j x.2/‖x.1-x.2‖) b):HI (fun x:X=>(∏ l,f l (x l))/‖x i-x j‖) (b*∏ l,if l=i∨l=j then 1 else a l):=by
 obtain ⟨j,rfl⟩:=Fin.exists_succAbove_eq n
 --> j : Fin 7;  n : i.succAbove j ≠ i;  K : HI (fun x => f i x.1 * f (i.succAbove j) x.2 / ‖x.1 - x.2‖) b
 --> ⊢ HI (fun x => (∏ l, f l (x l)) / ‖x i - x (i.succAbove j)‖) (b * ∏ l, if l = i ∨ l = i.succAbove j then 1 else a l)
 have P:=hp fun l=>H (i.succAbove (j.succAbove l))
 --> P : HI (fun x => ∏ i_1, f (i.succAbove (j.succAbove i_1)) (x i_1)) (∏ i_1, a (i.succAbove (j.succAbove i_1)))
 have Q:HI (α:=(Space×Space)×(Fin 6→Space)) _ _:=⟨K.i.mul_prod P.i,integral_prod_mul (fun x:Space×Space=>f i x.1*f (i.succAbove j) x.2/‖x.1-x.2‖) (fun x:Fin 6→Space=>∏ l,f (i.succAbove (j.succAbove l)) (x l))⟩
 rw [K.e,P.e] at Q
 --> Q : HI … (b * ∏ i_1, a (i.succAbove (j.succAbove i_1)))
 apply (((Q.mp MeasurableEquiv.prodAssoc.symm volume_preserving_prodAssoc.symm).mp ((MeasurableEquiv.refl Space).prodCongr (MeasurableEquiv.piFinSuccAbove (fun _=>Space) j)) ((MeasurePreserving.id volume).prod (volume_preserving_piFinSuccAbove (fun _=>Space) j))).mp _ (volume_preserving_piFinSuccAbove (fun _=>Space) i)).to
 · intro x;rw [Fin.prod_univ_succAbove _ i,Fin.prod_univ_succAbove _ j,←mul_assoc,mul_div_right_comm];/-> x : Fin (7 + 1) → Space  ⊢ (long) -/ rfl
 --> ⊢ (b * ∏ l, if l = i ∨ l = i.succAbove j then 1 else a l) = b * ∏ i_1, a (i.succAbove (j.succAbove i_1))
 · rw [Fin.prod_univ_succAbove _ i,Fin.prod_univ_succAbove _ j];/-> ⊢ b * ((if i = i ∨ i = i.succAbove j then 1 else a i) * ((if i.succAbove j = i ∨ i.succAbove j = i.succAbove j then 1 else a (i.succAbove j)) * ∏ i_1, if i.succAbove (j.succAbove i_1) = i ∨ i.succAbove (j.succAbove i_1) = i.succAbove j then 1 else a (i.succAbove (j.succAbove i_1)))) = … -/ simp
section
variable (E:∀ i<20,0<ex i)
include E
lemma ppp {i j} (h:i∈range 20) (k:j∈range 20):0<pp i j:=add_pos (E i (mem_range.1 h)) (E j (mem_range.1 k))
lemma pg (m n x) {i j} (h:i∈range 20) (k:j∈range 20):co m i*g (ex i) (C (ce i)) x*(co n j*g (ex j) (C (ce j)) x)=dd m n i j*g (pp i j) (C (pc i j)) x:=by
 rw [mul_mul_mul_comm,gg (ppp E h k),cs,←mul_assoc];congr 2
 --> ⊢ (ex i + ex j)⁻¹ • (ex i • C (ce i) + ex j • C (ce j)) = C (pc i j)
 ext l;fin_cases l <;> simp [C,pc,pp];/-> ⊢ (ex i + ex j)⁻¹ * (ex i * ce i) + (ex i + ex j)⁻¹ * (ex j * ce j) = (ex i * ce i + ex j * ce j) / (ex i + ex j) -/ ring
lemma phh (m n x):ph m x*ph n x=∑ i∈range 20,∑ j∈range 20,dd m n i j*g (pp i j) (C (pc i j)) x:=by
 rw [ph,ph,sum_mul_sum];/-> ⊢ ∑ i ∈ range 20, ∑ j ∈ range 20, co m i * g (ex i) (C (ce i)) x * (co n j * g (ex j) (C (ce j)) x) = … -/ exact sum_congr rfl fun i h=>sum_congr rfl fun j k=>pg E m n x h k
lemma iS (m n):HI (fun x=>ph m x*ph n x) (SS m n):=by
 simp only [phh E];/-> ⊢ HI (fun x => ∑ i ∈ range 20, ∑ j ∈ range 20, dd m n i j * g (pp i j) (C (pc i j)) x) (SS m n) -/ exact hs fun i h=>hs fun j k=>(gi (ppp E h k) _).mul _
lemma iV (m n l):HI (fun x=>ph m x*ph n x/‖x-C (zz l)‖) (VV m n l):=by
 simp only [phh E,sum_div];simp only [mul_div_assoc,VV,←cs];/-> ⊢ HI (fun x => ∑ x_1 ∈ range 20, ∑ x_2 ∈ range 20, dd m n x_1 x_2 * (g (pp x_1 x_2) (C (pc x_1 x_2)) x / ‖x - C (zz l)‖)) (∑ x ∈ range 20, ∑ x_1 ∈ range 20, dd m n x x_1 * cb (pp x x_1) (‖C (pc x x_1) - C (zz l)‖ ^ 2)) -/ exact hs fun i h=>hs fun j k=>(c1 (ppp E h k) _ _).mul _
lemma iG (m n a b):HI (fun x:Space×Space=>ph m x.1*ph n x.1*(ph a x.2*ph b x.2)/‖x.1-x.2‖) (GG m n a b):=by
 simp only [phh E];simp only [sum_mul];simp only [GG,mul_sum,sum_div]
 --> ⊢ HI (fun x => ∑ x_1 ∈ range 20, ∑ x_2 ∈ range 20, ∑ x_3 ∈ range 20, ∑ i ∈ range 20, dd m n x_1 x_2 * g (pp x_1 x_2) (C (pc x_1 x_2)) x.1 * (dd a b x_3 i * g (pp x_3 i) (C (pc x_3 i)) x.2) / ‖x.1 - x.2‖) (∑ x ∈ range 20, ∑ x_1 ∈ range 20, ∑ x_2 ∈ range 20, ∑ i ∈ range 20, dd m n x x_1 * (dd a b x_2 i * er x x_1 x_2 i))
 refine hs fun i h=>hs fun j k=>hs fun u p=>hs fun v q=>?_
 --> i : ℕ;  h : i ∈ range 20;  j : ℕ;  k : j ∈ range 20;  u : ℕ;  p : u ∈ range 20;  v : ℕ
 --> q : v ∈ range 20
 --> ⊢ HI (fun x => dd m n i j * g (pp i j) (C (pc i j)) x.1 * (dd a b u v * g (pp u v) (C (pc u v)) x.2) / ‖x.1 - x.2‖) (dd m n i j * (dd a b u v * er i j u v))
 exact ((c2 (ppp E h k) (ppp E p q) (C (pc i j)) (C (pc u v))).mul (dd m n i j*dd a b u v)).to (fun x=>by ring) (by rw [cs,er];/-> ⊢ dd m n i j * (dd a b u v * (nn (pp i j + pp u v) * cb (pp i j * pp u v / (pp i j + pp u v)) ((pc i j - pc u v) ^ 2))) = dd m n i j * dd a b u v * (nn (pp i j + pp u v) * cb (pp i j * pp u v / (pp i j + pp u v)) ((pc i j - pc u v) ^ 2)) -/ ring)
lemma iT (m n l):HI (fun x=>dp m l x*dp n l x) (TT m n l):=by
 refine hss fun i h j k=>?_
 --> i : ℕ;  h : i ∈ range 20;  j : ℕ;  k : j ∈ range 20
 --> ⊢ HI (fun x => -2 * ex i * (x.ofLp l - (C (ce i)).ofLp l) * (co m i * g (ex i) (C (ce i)) x) * (-2 * ex j * (x.ofLp l - (C (ce j)).ofLp l) * (co n j * g (ex j) (C (ce j)) x))) (dd m n i j * (4 * ex i * ex j) * ((1 / (2 * pp i j) + if ↑l = 2 then (pc i j - ce i) * (pc i j - ce j) else 0) * nn (pp i j)))
 apply ((gm (ppp E h k) (C (pc i j)) l (C (pc i j) l-C (ce i) l) (C (pc i j) l-C (ce j) l)).mul (dd m n i j*(4*ex i*ex j))).to
 --> ⊢ ∀ (x : Space), … = dd m n i j * (4 * ex i * ex j) * ((x.ofLp l - (C (pc i j)).ofLp l + ((C (pc i j)).ofLp l - (C (ce i)).ofLp l)) * (x.ofLp l - (C (pc i j)).ofLp l + ((C (pc i j)).ofLp l - (C (ce j)).ofLp l)) * g (pp i j) (C (pc i j)) x)
 · intro x;rw [mul_mul_mul_comm,pg E m n x h k];/-> x : Space  ⊢ … * (-2 * ex j * (x.ofLp l - (C (ce j)).ofLp l)) * (dd m n i j * g (pp i j) (C (pc i j)) x) = … -/ ring
 --> ⊢ dd m n i j * (4 * ex i * ex j) * … = dd m n i j * (4 * ex i * ex j) * ((1 / (2 * pp i j) + ((C (pc i j)).ofLp l - (C (ce i)).ofLp l) * ((C (pc i j)).ofLp l - (C (ce j)).ofLp l)) * nn (pp i j))
 · fin_cases l <;> simp [C]
lemma jS:HI (fun x=>ps x^2) (mass 576):=by
 simp only [sq,ps,mass];refine hss fun m _ n _=>?_
 --> m : ℕ;  x✝¹ : m ∈ range 576;  n : ℕ;  x✝ : n ∈ range 576
 --> ⊢ HI (fun x => (sn m * ∏ l, ph (pm m ↑l) (x l)) * (sn n * ∏ l, ph (pm n ↑l) (x l))) (sn m * sn n * ∏ l ∈ range 8, SS (pm m l) (pm n l))
 exact ((hp fun l:Fin 8=>iS E (pm m l) (pm n l)).mul (sn m*sn n)).to (fun x=>by rw [prod_mul_distrib];ring) (by rw [Finset.prod_range])
lemma jT (i k):HI (fun x=>fderiv ℝ ps x (vv i k)^2) (kin i k):=by
 simp only [sq,dps,kin];refine hss fun m _ n _=>?_
 --> m : ℕ;  x✝¹ : m ∈ range 576;  n : ℕ;  x✝ : n ∈ range 576
 --> ⊢ HI (fun x => sn m * (dp (pm m ↑i) k (x i) * ∏ l, ph (pm m ↑(i.succAbove l)) (x (i.succAbove l))) * (sn n * (dp (pm n ↑i) k (x i) * ∏ l, ph (pm n ↑(i.succAbove l)) (x (i.succAbove l))))) (sn m * sn n * (TT (pm m ↑i) (pm n ↑i) ↑k * rest m n ↑i))
 exact ((hp1 (fun l:Fin 8=>iS E (pm m l) (pm n l)) i (iT E (pm m i) (pm n i) k)).mul (sn m*sn n)).to (fun x=>by rw [prod_mul_distrib];ring) (by simp only [rest,Finset.prod_range,Fin.val_inj])
lemma jV (i:Fin 8) (k):HI (fun x=>ps x^2/‖x i-C (zz k)‖) (att i k):=by
 simp only [sq,ps,att,sum_mul_sum,sum_div];refine hs fun m _=>hs fun n _=>?_
 --> m : ℕ;  x✝¹ : m ∈ range 576;  n : ℕ;  x✝ : n ∈ range 576
 --> ⊢ HI (fun x => (sn m * ∏ l, ph (pm m ↑l) (x l)) * (sn n * ∏ l, ph (pm n ↑l) (x l)) / ‖x i - C (zz k)‖) (sn m * sn n * (VV (pm m ↑i) (pm n ↑i) k * rest m n ↑i))
 exact ((hp1 (fun l:Fin 8=>iS E (pm m l) (pm n l)) i (iV E (pm m i) (pm n i) k)).mul (sn m*sn n)).to (fun x=>by simp only [prod_mul_distrib,Fin.prod_univ_succAbove _ i];ring) (by simp only [rest,Finset.prod_range,Fin.val_inj])
lemma jG (i j:Fin 8) (h:j≠i):HI (fun x=>ps x^2/‖x i-x j‖) (rep i j):=by
 simp only [sq,ps,rep,sum_mul_sum,sum_div];refine hs fun m _=>hs fun n _=>?_
 --> m : ℕ;  x✝¹ : m ∈ range 576;  n : ℕ;  x✝ : n ∈ range 576
 --> ⊢ HI (fun x => (sn m * ∏ l, ph (pm m ↑l) (x l)) * (sn n * ∏ l, ph (pm n ↑l) (x l)) / ‖x i - x j‖) (sn m * sn n * (GG (pm m ↑i) (pm n ↑i) (pm m ↑j) (pm n ↑j) * rest2 m n ↑i ↑j))
 exact ((hp2 (fun l:Fin 8=>iS E (pm m l) (pm n l)) h (iG E _ _ _ _)).mul (sn m*sn n)).to (fun x=>by rw [prod_mul_distrib];ring) (by simp only [rest2,Finset.prod_range,Fin.val_inj])
end
lemma pau (F:Facts):Pauli 4 ps:=by
 intro i j n h x
 --> i j : Fin 8;  n : i ≠ j;  h : ↑i < 4 ↔ ↑j < 4;  x : Fin 8 → Space
 --> ⊢ ps (x ∘ ⇑(Equiv.swap i j)) = -ps x
 have H:=fun m (k:m∈range 576)=>(F.2.1 i i.2 j j.2 m (mem_range.1 k)).resolve_right (by omega)
 --> H : ∀ m ∈ range 576, sw (↑i) (↑j) m < 576 ∧ sw (↑i) (↑j) (sw (↑i) (↑j) m) = m ∧ sg (sw (↑i) (↑j) m) + sg m = 1 ∧ ∀ k < 8, pm (sw (↑i) (↑j) m) (if k = ↑i then ↑j else if k = ↑j then ↑i else k) = pm m k
 have a:=fun m k=>mem_range.2 (H m k).1
 --> a : ∀ m ∈ range 576, sw (↑i) (↑j) m ∈ range 576
 have b:=fun m k=>(H m k).2.1
 --> b : ∀ m ∈ range 576, sw (↑i) (↑j) (sw (↑i) (↑j) m) = m
 rw [ps,ps,←sum_neg_distrib]
 --> ⊢ ∑ m ∈ range 576, sn m * ∏ l, ph (pm m ↑l) ((x ∘ ⇑(Equiv.swap i j)) l) = ∑ x_1 ∈ range 576, -(sn x_1 * ∏ l, ph (pm x_1 ↑l) (x l))
 refine sum_nbij' (sw i j) (sw i j) a a b b fun m k=>?_
 --> m : ℕ;  k : m ∈ range 576  ⊢ … = -(sn (sw (↑i) (↑j) m) * ∏ l, ph (pm (sw (↑i) (↑j) m) ↑l) (x l))
 obtain ⟨-,-,c,d⟩:=H m k
 --> c : sg (sw (↑i) (↑j) m) + sg m = 1
 --> d : ∀ k < 8, pm (sw (↑i) (↑j) m) (if k = ↑i then ↑j else if k = ↑j then ↑i else k) = pm m k
 rw [←neg_mul];refine congrArg₂ _ ?_ ?_
 --> ⊢ sn m = -sn (sw (↑i) (↑j) m)
 · unfold sn;/-> ⊢ (if sg m = 0 then 1 else -1) = -if sg (sw (↑i) (↑j) m) = 0 then 1 else -1 -/ split_ifs <;> first | omega | norm_num
 --> ⊢ ∏ l, ph (pm m ↑l) ((x ∘ ⇑(Equiv.swap i j)) l) = ∏ l, ph (pm (sw (↑i) (↑j) m) ↑l) (x l)
 · refine Fintype.prod_equiv (Equiv.swap i j) _ _ fun l=>?_
   --> l : Fin 8  ⊢ … = ph (pm (sw (↑i) (↑j) m) ↑((Equiv.swap i j) l)) (x ((Equiv.swap i j) l))
   rw [←d l l.2];/-> ⊢ ph (pm (sw (↑i) (↑j) m) (if ↑l = ↑i then ↑j else if ↑l = ↑j then ↑i else ↑l)) ((x ∘ ⇑(Equiv.swap i j)) l) = … -/ simp only [Function.comp,Equiv.swap_apply_def,Fin.val_inj,apply_ite Fin.val]
lemma dc {f:X→ℝ} (I:Integrable f) {b:X→ℝ} (c:Continuous b) (k:HasCompactSupport b):(∀ t:ℝ,Integrable fun x=>b (t • x)*f x) ∧ Continuous fun t:ℝ=>∫ x,b (t • x)*f x:=by
 obtain ⟨B,h⟩:=c.bounded_above_of_compact_support k
 --> B : ℝ;  h : ∀ (x : X), ‖b x‖ ≤ B
 have J (t:ℝ):Integrable fun x=>b (t • x)*f x:=I.bdd_mul (Continuous.aestronglyMeasurable (by fun_prop)) (.of_forall fun x=>h _)
 exact ⟨J,continuous_of_dominated (fun t=>(J t).1) (fun t=>.of_forall fun x=>by rw [norm_mul];exact mul_le_mul_of_nonneg_right (h _) (norm_nonneg _)) (I.norm.const_mul B) (.of_forall fun x=>by fun_prop)⟩
lemma dc2 {f b c:X→ℝ} {a} (I:HI f a) (h:Continuous b) (j:Continuous c) (k:HasCompactSupport b):∃ u:ℝ→ℝ,Continuous u ∧ u 0=b 0*c 0*a ∧ ∀ t,HI (fun x=>b (t • x)*c (t • x)*f x) (u t):=by
 have H:=dc I.i (h.mul j) k.mul_right
 --> H : (∀ (t : ℝ), Integrable (fun x => (b * c) (t • x) * f x) volume) ∧ Continuous fun t => ∫ (x : X), (b * c) (t • x) * f x
 exact ⟨_,H.2,by simp [integral_const_mul,I.e],fun t=>⟨H.1 t,rfl⟩⟩
lemma bump:∃ b:X→ℝ,ContDiff ℝ (⊤:ℕ∞) b ∧ HasCompactSupport b ∧ b 0=1 ∧ ∀ (e:Equiv.Perm (Fin 8)) (x:X),b (x∘e)=b x:=by
 let c:ContDiffBump (0:Space):=⟨1,2,one_pos,one_lt_two⟩
 refine ⟨fun x=>∏ i,c (x i),contDiff_prod fun i _=>c.contDiff.comp (by fun_prop),?_,?_,fun e x=>Equiv.prod_comp e fun i=>c (x i)⟩
 --> ⊢ HasCompactSupport fun x => ∏ i, ↑c (x i)
 · refine .intro (isCompact_univ_pi fun _=>c.hasCompactSupport) fun x h=>?_
   --> x : X;  h : x ∉ Set.univ.pi fun x => tsupport ↑c  ⊢ ∏ i, ↑c (x i) = 0
   obtain ⟨i,h⟩:=not_forall.1 (mt Set.mem_univ_pi.2 h)
   --> i : Fin 8;  h : x i ∉ tsupport ↑c
   exact prod_eq_zero (mem_univ i) (image_eq_zero_of_notMem_tsupport h)
 --> ⊢ (fun x => ∏ i, ↑c (x i)) 0 = 1
 · simp [c.one_of_mem_closedBall (Metric.mem_closedBall_self c.rIn_pos.le)]
lemma upper (F:Facts):∃ f,M.IsState f ∧ M.energy f< -26.51465+nu+1e-6:=by
 obtain ⟨b,s,k,b0,sy⟩:=bump
 --> b : X → ℝ;  s : ContDiff ℝ (↑⊤) b;  k : HasCompactSupport b;  b0 : b 0 = 1
 --> sy : ∀ (e : Equiv.Perm (Fin 8)) (x : X), b (x ∘ ⇑e) = b x
 have P:=pau F
 --> P : Pauli 4 ps
 obtain ⟨E,-,-,-,-,-,-,-,-,m0,en,-⟩:=F
 --> E : ∀ i < 20, 0 < ex i;  m0 : 0 < mass 576
 --> en : (∑ i ∈ range 8, ∑ k ∈ range 3, kin i k / 2 + ∑ i ∈ range 8, ((∑ j ∈ range 8, if j < i then rep i j else 0) - ∑ k ∈ range 3, Z k * att i k)) / mass 576 ≤ -26.51465
 have c:=s.continuous
 --> c : Continuous b
 have cd {f:X→ℝ} (s:ContDiff ℝ (⊤:ℕ∞) f) (v):Continuous fun x=>fderiv ℝ f x v:=(s.continuous_fderiv (by simp)).clm_apply continuous_const
 have V:=((hs (s:=univ) fun i _=>(hs fun j h=>jG E i j (mem_Iio.1 h).ne).sub (hs (s:=range 3) fun k _=>(jV E i k).mul (Z k))).add ((jS E).mul nu)).to (fun x=>potm x _) rfl
 --> V : HI (fun x => M.potential x * ps x ^ 2) (∑ i, (∑ i_1 < i, rep ↑i ↑i_1 - ∑ i_1 ∈ range 3, Z i_1 * att (↑i) i_1) + nu * mass 576)
 have I (i l):Integrable fun x=>ps x*fderiv ℝ ps x (vv i l):=((memLp_two_iff_integrable_sq sm.continuous.aestronglyMeasurable).2 (jS E).i).integrable_mul ((memLp_two_iff_integrable_sq (cd sm _).aestronglyMeasurable).2 (jT E i l).i)
 obtain ⟨n,nc,n0,ni⟩:=dc2 (jS E) c c k
 --> n : ℝ → ℝ;  nc : Continuous n;  n0 : n 0 = b 0 * b 0 * mass 576
 --> ni : ∀ (t : ℝ), HI (fun x => b (t • x) * b (t • x) * ps x ^ 2) (n t)
 obtain ⟨v,vc,v0,vi⟩:=dc2 V c c k
 --> v : ℝ → ℝ;  vc : Continuous v
 --> v0 : v 0 = b 0 * b 0 * (∑ i, (∑ i_1 < i, rep ↑i ↑i_1 - ∑ i_1 ∈ range 3, Z i_1 * att (↑i) i_1) + nu * mass 576)
 --> vi : ∀ (t : ℝ), HI (fun x => b (t • x) * b (t • x) * (M.potential x * ps x ^ 2)) (v t)
 choose p pc p0 pI using fun i l=>dc2 (jT E i l) c c k
 --> p : Fin 8 → Fin 3 → ℝ → ℝ;  pc : ∀ (i : Fin 8) (l : Fin 3), Continuous (p i l)
 --> p0 : ∀ (i : Fin 8) (l : Fin 3), p i l 0 = b 0 * b 0 * kin ↑i ↑l
 --> pI : ∀ (i : Fin 8) (l : Fin 3) (t : ℝ), HI (fun x => b (t • x) * b (t • x) * (fderiv ℝ ps x) (vv i l) ^ 2) (p i l t)
 choose q qc q0 qi using fun i l=>dc2 ⟨I i l,rfl⟩ c (cd s (vv i l)) k
 --> q : Fin 8 → Fin 3 → ℝ → ℝ;  qc : ∀ (i : Fin 8) (l : Fin 3), Continuous (q i l)
 --> q0 : ∀ (i : Fin 8) (l : Fin 3), q i l 0 = b 0 * (fderiv ℝ b 0) (vv i l) * ∫ (x : X), ps x * (fderiv ℝ ps x) (vv i l)
 --> qi : ∀ (i : Fin 8) (l : Fin 3) (t : ℝ), HI (fun x => b (t • x) * (fderiv ℝ b (t • x)) (vv i l) * (ps x * (fderiv ℝ ps x) (vv i l))) (q i l t)
 choose r rc r0 ri using fun i l=>dc2 (jS E) (cd s (vv i l)) (cd s (vv i l)) (k.fderiv_apply ℝ _)
 --> r : Fin 8 → Fin 3 → ℝ → ℝ;  rc : ∀ (i : Fin 8) (l : Fin 3), Continuous (r i l)
 --> r0 : ∀ (i : Fin 8) (l : Fin 3), r i l 0 = (fderiv ℝ b 0) (vv i l) * (fderiv ℝ b 0) (vv i l) * mass 576
 --> ri : ∀ (i : Fin 8) (l : Fin 3) (t : ℝ), HI (fun x => (fderiv ℝ b (t • x)) (vv i l) * (fderiv ℝ b (t • x)) (vv i l) * ps x ^ 2) (r i l t)
 simp only [b0,one_mul] at n0 v0 p0
 --> n0 : n 0 = mass 576
 --> v0 : v 0 = ∑ i, (∑ i_1 < i, rep ↑i ↑i_1 - ∑ i_1 ∈ range 3, Z i_1 * att (↑i) i_1) + nu * mass 576
 --> p0 : ∀ (i : Fin 8) (l : Fin 3), p i l 0 = kin ↑i ↑l
 let e:=fun t=>(∑ i,∑ l,1/2*(p i l t+2*t*q i l t+t^2*r i l t))+v t
 have ec:Continuous e:=by unfold e;/-> ⊢ Continuous fun t => ∑ i, ∑ l, 1 / 2 * (p i l t + 2 * t * q i l t + t ^ 2 * r i l t) + v t -/ fun_prop
 have e0:e 0/n 0< -26.51465+nu+1e-6:=by
  have z (i:Fin 8):∑ j∈Iio i,rep i j=∑ j:Fin 8,if j.val< i.val then rep i j else 0:=by
   rw [←sum_filter];/-> ⊢ ∑ j < i, rep ↑i ↑j = ∑ a with ↑a < ↑i, rep ↑i ↑a -/ exact sum_congr (by ext;simp) fun _ _=>rfl
  rw [n0,div_lt_iff₀ m0];rw [div_le_iff₀ m0] at en
  --> en : … + … ≤ -26.51465 * mass 576  ⊢ e 0 < (-26.51465 + nu + 1e-6) * mass 576
  simp only [e,v0,p0,z,Finset.sum_range,sq,mul_zero,zero_mul,add_zero,one_div_mul_eq_div] at en ⊢
  --> en : ∑ i, ∑ i_1, kin ↑i ↑i_1 / 2 + ∑ i, ((∑ i_1, if ↑i_1 < ↑i then rep ↑i ↑i_1 else 0) - ∑ i_1, Z ↑i_1 * att ↑i ↑i_1) ≤ -26.51465 * mass 576
  --> ⊢ ∑ x, ∑ x_1, kin ↑x ↑x_1 / 2 + (∑ x, ((∑ j, if ↑j < ↑x then rep ↑x ↑j else 0) - ∑ i, Z ↑i * att ↑x ↑i) + nu * mass 576) < (-26.51465 + nu + 1e-6) * mass 576
  linarith only [en,m0]
 rw [←n0] at m0
 --> m0 : 0 < n 0
 obtain ⟨t,t0,h,h'⟩:=(((nc.tendsto 0).eventually_const_lt m0).and (((ec.tendsto 0).div (nc.tendsto 0) m0.ne').eventually_lt_const e0)).exists_gt
 --> t : ℝ;  t0 : 0 < t;  h : 0 < n t;  h' : (e / n) t < -26.51465 + nu + 1e-6
 obtain ⟨a,ha⟩:∃ a:ℝ,a^2=(n t)⁻¹:=⟨_,sq_sqrt (by positivity)⟩
 let f:=fun x=>a*(b (t • x)*ps x)
 have d (x w):fderiv ℝ f x w=a*(b (t • x)*fderiv ℝ ps x w+t*ps x*fderiv ℝ b (t • x) w):=by
  have H:HasFDerivAt f _ x:=(((s.differentiable (by simp) _).hasFDerivAt.comp x ((hasFDerivAt_id (𝕜:=ℝ) x).const_smul t)).mul (sm.differentiable (by simp) x).hasFDerivAt).const_mul a
  --> H : HasFDerivAt f (a • ((b ∘ (t • id)) x • fderiv ℝ ps x + ps x • fderiv ℝ b ((t • id) x) ∘SL (t • ContinuousLinearMap.id ℝ X))) x
  rw [H.fderiv];simp [-mul_eq_mul_left_iff];/-> ⊢ a * (b (t • x) * (fderiv ℝ ps x) w) + a * (ps x * (t * (fderiv ℝ b (t • x)) w)) = … -/ ring
 refine ⟨f,⟨by have:=sm;unfold f;fun_prop,(k.comp_smul t0.ne').mul_right.mul_left,?_,?_⟩,lt_of_eq_of_lt ?_ h'⟩
 --> ⊢ M.Allowed f
 · intro i j u w x
   --> i j : Fin 8;  u : i ≠ j;  w : ↑i < 4 ↔ ↑j < 4;  x : Fin 8 → Space  ⊢ f (x ∘ ⇑(Equiv.swap i j)) = -f x
   show a*(b ((t • x)∘Equiv.swap i j)*_)= -(a*_)
   --> ⊢ a * (b ((t • x) ∘ ⇑(Equiv.swap i j)) * ps (x ∘ ⇑(Equiv.swap i j))) = -(a * (b (t • x) * ps x))
   rw [sy,P i j u w];/-> ⊢ a * (b (t • x) * -ps x) = -(a * (b (t • x) * ps x)) -/ ring
 --> ⊢ ∫ (x : Fin 8 → Space), f x ^ 2 = 1
 · exact (((ni t).mul (a^2)).to (fun x=>by unfold f;ring) (by rw [ha];field_simp)).e
 --> ⊢ M.energy f = (e / n) t
 · refine (((( hs (s:=univ) fun i _=>hs (s:=univ) fun l _=>(((pI i l t).add ((qi i l t).mul (2*t))).add ((ri i l t).mul (t^2))).mul (1/2)).add (vi t)).mul (a^2)).to (fun x=>?_) (by rw [ha];exact div_eq_inv_mul (e t) (n t))).e
   --> x : X
   --> ⊢ kinetic M.mass f x + M.potential x * f x ^ 2 = a ^ 2 * (∑ i, ∑ i_1, 1 / 2 * (b (t • x) * b (t • x) * (fderiv ℝ ps x) (vv i i_1) ^ 2 + 2 * t * (b (t • x) * (fderiv ℝ b (t • x)) (vv i i_1) * (ps x * (fderiv ℝ ps x) (vv i i_1))) + t ^ 2 * ((fderiv ℝ b (t • x)) (vv i i_1) * (fderiv ℝ b (t • x)) (vv i i_1) * ps x ^ 2)) + b (t • x) * b (t • x) * (M.potential x * ps x ^ 2))
   rw [mul_add];refine congrArg₂ _ ?_ (by unfold f;/-> ⊢ M.potential x * (a * (b (t • x) * ps x)) ^ 2 = a ^ 2 * (b (t • x) * b (t • x) * (M.potential x * ps x ^ 2)) -/ ring)
   --> ⊢ kinetic M.mass f x = a ^ 2 * …
   simp only [kinetic,mul_sum,d];refine sum_congr rfl fun i _=>sum_congr rfl fun l _=>?_
   --> i : Fin 8;  x✝¹ : i ∈ univ;  l : Fin 3;  x✝ : l ∈ univ  ⊢ (long)
   simp only [M,molecule,vv,ev];ring

lemma grid {r:ℝ} (h:0 ≤ r) (k:r<1400):∃ n<480000,gr n ≤ r ∧ r ≤ gr (n+1):=by
 have H (N):r<gr N→∃ n<N,gr n ≤ r ∧ r ≤ gr (n+1):=by
  induction N with
  --> ⊢ r < gr 0 → ∃ n < 0, gr n ≤ r ∧ r ≤ gr (n + 1)
  | zero=>simp [gr,h]
  | succ n I=>
   --> n : ℕ;  I : r < gr n → ∃ n_1 < n, gr n_1 ≤ r ∧ r ≤ gr (n_1 + 1)
   --> ⊢ r < gr (n + 1) → ∃ n_1 < n + 1, gr n_1 ≤ r ∧ r ≤ gr (n_1 + 1)
   intro a;rcases lt_or_ge r (gr n) with b|b
   --> a : r < gr (n + 1);  b : r < gr n
   · obtain ⟨m,c,d⟩:=I b;/-> m : ℕ;  c : m < n;  d : gr m ≤ r ∧ r ≤ gr (m + 1) -/ exact ⟨m,by omega,d⟩
   --> a : r < gr (n + 1);  b : gr n ≤ r
   · exact ⟨n,by omega,b,a.le⟩
 exact H _ (k.trans (by norm_num [gr]))
lemma ov0 (a b s):0 ≤ ov a b s:=by unfold ov ee nn;/-> ⊢ 0 ≤ rexp (-(a * b / (a + b)) * s) * √(π / (a + b)) ^ 3 -/ positivity
lemma ovm {a b r s:ℝ} (h:0<a) (k:0<b) (p:0 ≤ r) (q:r ≤ s):ov a b (s^2) ≤ ov a b (r^2):=by
 simp only [ov,ee,nn,neg_mul];/-> ⊢ rexp (-(a * b / (a + b) * s ^ 2)) * √(π / (a + b)) ^ 3 ≤ rexp (-(a * b / (a + b) * r ^ 2)) * √(π / (a + b)) ^ 3 -/ gcongr
lemma wle (F:Facts) {r} (h:0<r):2*ww r ≤ 1/r:=by
 obtain ⟨-,-,K,-,-,T,G,-⟩:=F
 --> K : ∀ k < 14, 0 < ka k ∧ 0 < kc k ∧ ∀ j < 5, 0 < kb k j ∧ ∀ i < 3, 0 ≤ kd k i j
 --> T : ∑ k ∈ range 14, kc k * nn (ka k + ka k) / (ka k * ka k / (ka k + ka k)) ≤ 700
 --> G : ∀ n < 480000, 2 * ww (gr n) * gr (n + 1) ≤ 1
 simp only [←mem_range] at K
 --> K : ∀ k ∈ range 14, 0 < ka k ∧ 0 < kc k ∧ ∀ j ∈ range 5, 0 < kb k j ∧ ∀ i ∈ range 3, 0 ≤ kd k i j
 rw [le_div_iff₀ h]
 --> ⊢ 2 * ww r * r ≤ 1
 rcases lt_or_ge r 1400 with l|l
 --> l : r < 1400
 · obtain ⟨n,a,b,c⟩:=grid h.le l
   --> n : ℕ;  a : n < 480000;  b : gr n ≤ r;  c : r ≤ gr (n + 1)
   have u:ww r ≤ ww (gr n):=sum_le_sum fun k h=>mul_le_mul_of_nonneg_left (ovm (K k h).1 (K k h).1 (by unfold gr;positivity) b) (K k h).2.1.le
   have v:0 ≤ ww (gr n):=sum_nonneg fun k h=>mul_nonneg (K k h).2.1.le (ov0 ..)
   nlinarith [G n a]
 --> l : 1400 ≤ r
 · have u:ww r*r^2 ≤ 700:=by
    rw [ww,sum_mul];refine (sum_le_sum fun k h=>?_).trans T
    --> k : ℕ;  h : k ∈ range 14
    --> ⊢ kc k * ov (ka k) (ka k) (r ^ 2) * r ^ 2 ≤ kc k * nn (ka k + ka k) / (ka k * ka k / (ka k + ka k))
    obtain ⟨a,b,-⟩:=K k h
    --> a : 0 < ka k;  b : 0 < kc k
    rw [le_div_iff₀ (by positivity),ov,ee]
    --> ⊢ kc k * (rexp (-(ka k * ka k / (ka k + ka k)) * r ^ 2) * nn (ka k + ka k)) * r ^ 2 * (ka k * ka k / (ka k + ka k)) ≤ kc k * nn (ka k + ka k)
    generalize ka k*ka k/(ka k+ka k)=p
    --> p : ℝ  ⊢ kc k * (rexp (-p * r ^ 2) * nn (ka k + ka k)) * r ^ 2 * p ≤ kc k * nn (ka k + ka k)
    have z:p*r^2/exp (p*r^2) ≤ 1:=(div_le_one (exp_pos _)).2 (by linarith [add_one_le_exp (p*r^2)])
    have y:0 ≤ kc k*nn (ka k+ka k):=by unfold nn;/-> ⊢ 0 ≤ kc k * √(π / (ka k + ka k)) ^ 3 -/ positivity
    rw [neg_mul,exp_neg];/-> ⊢ kc k * ((rexp (p * r ^ 2))⁻¹ * nn (ka k + ka k)) * r ^ 2 * p ≤ kc k * nn (ka k + ka k) -/ linear_combination mul_le_mul_of_nonneg_left z y
   by_contra! z;/-> z : 1 < 2 * ww r * r  ⊢ False -/ nlinarith
def ff (i r):=∑ j∈range 24,fc i j*b1 i j r^2
def fd (i r):=∑ j∈range 24,fc i j*b1 i j r
lemma fz (F:Facts) {i r} (h:i<3) (k:rad i ≤ r):ff i r=0 ∧ fd i r=0:=by
 constructor <;> refine sum_eq_zero fun j l=>?_ <;> simp [b1,((F.2.2.2.2.1 i h).2.2.2 j (mem_range.1 l)).trans k]
lemma btw (c:ℝ) {a x b:ℝ} (h:a ≤ x) (k:x ≤ b):min (c*b) (c*a) ≤ c*x ∧ c*x ≤ max (c*b) (c*a):=by
 rw [min_le_iff,le_max_iff];rcases le_total 0 c with l|l
 --> l : 0 ≤ c  ⊢ (c * b ≤ c * x ∨ c * a ≤ c * x) ∧ (c * x ≤ c * b ∨ c * x ≤ c * a)
 exacts [⟨.inr (by nlinarith),.inl (by nlinarith)⟩,⟨.inl (by nlinarith),.inr (by nlinarith)⟩]
lemma radial (F:Facts) {i r} (h:i<3) (p:0<r) {t:ℝ} (t0:0 ≤ t) (t1:t ≤ 1):Z i/r ≤ (3*(ff i r/r)-(2*fd i r+ff i r/r)*t-ff i r^2*t)/2+2*uu i r+tt i+(if r<rad i then mm else 0):=by
 have z:=@fz F i r h
 --> z : rad i ≤ r → ff i r = 0 ∧ fd i r = 0
 obtain ⟨-,-,K,⟨m,-⟩,T,-,-,G,-⟩:=F
 --> K : ∀ k < 14, 0 < ka k ∧ 0 < kc k ∧ ∀ j < 5, 0 < kb k j ∧ ∀ i < 3, 0 ≤ kd k i j;  m : 0 ≤ mm
 --> T : ∀ i < 3, rad i ≤ 1400 ∧ 0 ≤ tt i ∧ Z i ≤ 1400 * tt i ∧ ∀ j < 24, kn i j ≤ rad i
 --> G : ∀ n < 480000, ∀ i < 3, 0 ≤ cell i (gr n) (gr (n + 1)) (fl i (gr n) (gr (n + 1))) (ba i (gr n) (gr (n + 1)))
 simp only [←mem_range] at K
 --> K : ∀ k ∈ range 14, 0 < ka k ∧ 0 < kc k ∧ ∀ j ∈ range 5, 0 < kb k j ∧ ∀ i ∈ range 3, 0 ≤ kd k i j
 rcases lt_or_ge r 1400 with l|l
 --> l : r < 1400
 · obtain ⟨n,a,b,c⟩:=grid p.le l
   --> n : ℕ;  a : n < 480000;  b : gr n ≤ r;  c : r ≤ gr (n + 1)
   have H:=G n a i h
   --> H : 0 ≤ cell i (gr n) (gr (n + 1)) (fl i (gr n) (gr (n + 1))) (ba i (gr n) (gr (n + 1)))
   generalize gr n=u at *
   --> u : ℝ;  b : u ≤ r;  H : 0 ≤ cell i u (gr (n + 1)) (fl i u (gr (n + 1))) (ba i u (gr (n + 1)))
   generalize gr (n+1)=v at *
   --> v : ℝ;  c : r ≤ v;  H : 0 ≤ cell i u v (fl i u v) (ba i u v)
   have B (j) {r s} (h:r ≤ s):b1 i j s ≤ b1 i j r:=by unfold b1;/-> ⊢ max (kn i j - s) 0 ≤ max (kn i j - r) 0 -/ gcongr
   have D (j) {r s} (h:r ≤ s):b1 i j s^2 ≤ b1 i j r^2:=pow_le_pow_left₀ (le_max_right _ _) (B j h) 2
   have f1:fl i u v ≤ ff i r:=sum_le_sum fun j _=>(btw _ (D j c) (D j b)).1
   have f2:ff i r ≤ fh i u v:=sum_le_sum fun j _=>(btw _ (D j c) (D j b)).2
   have f3:fd i r ≤ dh i u v:=sum_le_sum fun j _=>(btw _ (B j c) (B j b)).2
   have f4:ff i r^2 ≤ max (fl i u v^2) (fh i u v^2):=by
    rw [le_max_iff];rcases le_total 0 (ff i r) with l|l
    --> l : 0 ≤ ff i r  ⊢ ff i r ^ 2 ≤ fl i u v ^ 2 ∨ ff i r ^ 2 ≤ fh i u v ^ 2
    exacts [.inr (by nlinarith only [l,f2]),.inl (by nlinarith only [l,f1])]
   have f5:uu i v ≤ uu i r:=sum_le_sum fun k a=>mul_le_mul_of_nonneg_left (sum_le_sum fun j b=>mul_le_mul_of_nonneg_left (ovm (K k a).1 ((K k a).2.2 j b).1 p.le c) (((K k a).2.2 j b).2 i (mem_range.2 h))) (K k a).2.1.le
   have f6:(if v<rad i then mm else 0) ≤ (if r<rad i then mm else 0):=by split_ifs <;> linarith
   have L (a):lin a u v ≤ a*r:=by rw [lin,min_comm];/-> ⊢ min (a * v) (a * u) ≤ a * r -/ exact (btw a b c).1
   rw [cell,←min_add_add_left,le_min_iff] at H
   --> H : 0 ≤ fl i u v - Z i + lin (ba i u v - dh i u v) u v ∧ 0 ≤ fl i u v - Z i + (lin (ba i u v) u v + fl i u v / 2)
   have e:=div_mul_cancel₀ (ff i r) p.ne'
   --> e : ff i r / r * r = ff i r
   have x:Z i/r ≤ ff i r/r+ba i u v-dh i u v:=by rw [div_le_iff₀ p];/-> ⊢ Z i ≤ (ff i r / r + ba i u v - dh i u v) * r -/ linarith [H.1,L (ba i u v-dh i u v)]
   have y:Z i/r ≤ 3/2*(ff i r/r)+ba i u v:=by rw [div_le_iff₀ p];/-> ⊢ Z i ≤ (3 / 2 * (ff i r / r) + ba i u v) * r -/ linarith [H.2,L (ba i u v)]
   unfold ba at x y
   --> x : Z i / r ≤ ff i r / r + ((2 * uu i v + tt i + if v < rad i then mm else 0) - max (fl i u v ^ 2) (fh i u v ^ 2) / 2) - dh i u v
   --> y : Z i / r ≤ 3 / 2 * (ff i r / r) + ((2 * uu i v + tt i + if v < rad i then mm else 0) - max (fl i u v ^ 2) (fh i u v ^ 2) / 2)
   have t2:=sub_nonneg.2 t1
   --> t2 : 0 ≤ 1 - t
   linear_combination t*x+mul_le_mul_of_nonneg_left y t2+t*f3+f4/2+2*f5+f6+ff i r^2/2*t1
 --> l : 1400 ≤ r
 · obtain ⟨a,b,c,-⟩:=T i h
   --> a : rad i ≤ 1400;  b : 0 ≤ tt i;  c : Z i ≤ 1400 * tt i
   have u:0 ≤ uu i r:=sum_nonneg fun k a=>mul_nonneg (K k a).2.1.le (sum_nonneg fun j b=>mul_nonneg (((K k a).2.2 j b).2 i (mem_range.2 h)) (ov0 ..))
   rw [(z (a.trans l)).1,(z (a.trans l)).2,if_neg (a.trans l).not_gt,div_le_iff₀ p,zero_div];/-> ⊢ Z i ≤ ((3 * 0 - (2 * 0 + 0) * t - 0 ^ 2 * t) / 2 + 2 * uu i r + tt i + 0) * r -/ nlinarith
lemma dmax (x:ℝ):HasDerivAt (fun x:ℝ=>max x 0^2) (2*max x 0) x := …  -- left out, as it's much like another proof
lemma dff (i r):HasDerivAt (ff i) (-2*fd i r) r:=by
 rw [fd,mul_sum];refine .fun_sum fun j _=>?_
 --> j : ℕ;  x✝ : j ∈ range 24  ⊢ HasDerivAt (fun y => fc i j * b1 i j y ^ 2) (-2 * (fc i j * b1 i j r)) r
 exact (((dmax _).comp r ((hasDerivAt_id r).const_sub (kn i j))).const_mul (fc i j)).congr_deriv (by simp only [b1,id];/-> ⊢ fc i j * (2 * max (kn i j - r) 0 * -1) = -2 * (fc i j * max (kn i j - r) 0) -/ ring)
def ro (n a:ℕ) (x:Space):=√(‖x-C (zz a)‖^2+1/(n+1))
lemma rp (n a x):0<ro n a x:=by unfold ro;/-> ⊢ 0 < √(‖x - C (zz a)‖ ^ 2 + 1 / (↑n + 1)) -/ positivity
lemma rl (n a x):‖x-C (zz a)‖ ≤ ro n a x:=le_sqrt_of_sq_le (le_add_of_nonneg_right (by positivity))
@[fun_prop] lemma rc (n a):Continuous (ro n a):=by unfold ro;/-> ⊢ Continuous fun x => √(‖x - C (zz a)‖ ^ 2 + 1 / (↑n + 1)) -/ fun_prop
def un (n a) (k:Fin 3) (x:Space):=(x k-C (zz a) k)/ro n a x
def G (n k x):=∑ a∈range 3,ff a (ro n a x)*un n a k x
def G' (n k x):=∑ a∈range 3,(ff a (ro n a x)/ro n a x-(2*fd a (ro n a x)+ff a (ro n a x)/ro n a x)*un n a k x^2)
@[fun_prop] lemma Gc (n k):Continuous (G n k):=by unfold G un ff b1;/-> ⊢ Continuous fun x => ∑ a ∈ range 3, (∑ j ∈ range 24, fc a j * max (kn a j - ro n a x) 0 ^ 2) * ((x.ofLp k - (C (zz a)).ofLp k) / ro n a x) -/ fun_prop (disch:=exact fun _=>(rp _ _ _).ne')
@[fun_prop] lemma Gd (n k):Continuous (G' n k):=by unfold G' un ff fd b1;/-> ⊢ Continuous fun x => ∑ a ∈ range 3, ((∑ j ∈ range 24, fc a j * max (kn a j - ro n a x) 0 ^ 2) / ro n a x - (2 * ∑ j ∈ range 24, fc a j * max (kn a j - ro n a x) 0 + (∑ j ∈ range 24, fc a j * max (kn a j - ro n a x) 0 ^ 2) / ro n a x) * ((x.ofLp k - (C (zz a)).ofLp k) / ro n a x) ^ 2) -/ fun_prop (disch:=exact fun _=>(rp _ _ _).ne')
lemma dG (n k x):HasDerivAt (fun t:ℝ=>G n k (x+t • ev k)) (G' n k x) 0:=by
 refine .fun_sum fun a _=>?_
 --> a : ℕ;  x✝ : a ∈ range 3
 --> ⊢ HasDerivAt (fun t => ff a (ro n a (x + t • ev k)) * un n a k (x + t • ev k)) (ff a (ro n a x) / ro n a x - (2 * fd a (ro n a x) + ff a (ro n a x) / ro n a x) * un n a k x ^ 2) 0
 have r:HasDerivAt (fun t:ℝ=>ro n a (x+t • ev k)) (un n a k x) 0:=(((dn x _ k).add_const _).sqrt (by positivity)).congr_deriv (by simp [un,ro,mul_div_mul_left])
 have s:HasDerivAt (fun t:ℝ=>(x+t • ev k) k-C (zz a) k) 1 0:=by simpa [ev] using (hasDerivAt_id' (0:ℝ)).const_add (x k)
 apply (((dff a _).comp 0 r).mul (s.div r (rp _ _ _).ne')).congr_deriv
 --> ⊢ -2 * fd a (ro n a (x + 0 • ev k)) * un n a k x * ((fun t => (x + t • ev k).ofLp k - (C (zz a)).ofLp k) / fun t => ro n a (x + t • ev k)) 0 + (ff a ∘ fun t => ro n a (x + t • ev k)) 0 * ((1 * ro n a (x + 0 • ev k) - ((x + 0 • ev k).ofLp k - (C (zz a)).ofLp k) * un n a k x) / ro n a (x + 0 • ev k) ^ 2) = ff a (ro n a x) / ro n a x - …
 have:=rp n a x
 --> this : 0 < ro n a x
 simp [un];field_simp;/-> ⊢ -(2 * fd a (ro n a x) * (x.ofLp k - (C (zz a)).ofLp k) ^ 2 * ro n a x) + ff a (ro n a x) * (ro n a x ^ 2 - (x.ofLp k - (C (zz a)).ofLp k) ^ 2) = ro n a x ^ 2 * ff a (ro n a x) - (x.ofLp k - (C (zz a)).ofLp k) ^ 2 * (2 * fd a (ro n a x) * ro n a x + ff a (ro n a x)) -/ ring
lemma one (F:Facts) (n x):∑ a∈range 3,Z a/ro n a x ≤ (∑ k,(G' n k x-G n k x^2)/2)+2*(∑ a∈range 3,uu a ‖x-C (zz a)‖)+(mm+∑ a∈range 3,tt a):=by
 have H (a) (h:a<3):=radial F h (rp n a x) (t:=un n a 0 x^2+un n a 1 x^2+un n a 2 x^2) (by positivity) (by
  --> a : ℕ;  h : a < 3  ⊢ un n a 0 x ^ 2 + un n a 1 x ^ 2 + un n a 2 x ^ 2 ≤ 1
  simp only [un,div_pow,←add_div];rw [div_le_one (pow_pos (rp ..) 2)]
  --> ⊢ (x.ofLp 0 - (C (zz a)).ofLp 0) ^ 2 + (x.ofLp 1 - (C (zz a)).ofLp 1) ^ 2 + (x.ofLp 2 - (C (zz a)).ofLp 2) ^ 2 ≤ ro n a x ^ 2
  simpa [ns] using pow_le_pow_left₀ (norm_nonneg _) (rl n a x) 2)
 --> H : ∀ a < 3, Z a / ro n a x ≤ (3 * (ff a (ro n a x) / ro n a x) - (2 * fd a (ro n a x) + ff a (ro n a x) / ro n a x) * (un n a 0 x ^ 2 + un n a 1 x ^ 2 + un n a 2 x ^ 2) - ff a (ro n a x) ^ 2 * (un n a 0 x ^ 2 + un n a 1 x ^ 2 + un n a 2 x ^ 2)) / 2 + 2 * uu a (ro n a x) + tt a + if ro n a x < rad a then mm else 0
 have K:=F.2.2.1
 --> K : ∀ k < 14, 0 < ka k ∧ 0 < kc k ∧ ∀ j < 5, 0 < kb k j ∧ ∀ i < 3, 0 ≤ kd k i j
 simp only [←mem_range] at K
 --> K : ∀ k ∈ range 14, 0 < ka k ∧ 0 < kc k ∧ ∀ j ∈ range 5, 0 < kb k j ∧ ∀ i ∈ range 3, 0 ≤ kd k i j
 have U:∑ a∈range 3,uu a (ro n a x) ≤ ∑ a∈range 3,uu a ‖x-C (zz a)‖:=sum_le_sum fun i h=>sum_le_sum fun k a=>mul_le_mul_of_nonneg_left (sum_le_sum fun j b=>mul_le_mul_of_nonneg_left (ovm (K k a).1 ((K k a).2.2 j b).1 (norm_nonneg _) (rl n i x)) (((K k a).2.2 j b).2 i h)) (K k a).2.1.le
 have T (a b):|zz a-zz b| ≤ ro n a x+ro n b x:=by
  have:=dist_triangle_left (C (zz a)) (C (zz b)) x
  --> this : dist (C (zz a)) (C (zz b)) ≤ dist x (C (zz a)) + dist x (C (zz b))
  simp only [dist_eq_norm,cn] at this;/-> this : |zz a - zz b| ≤ ‖x - C (zz a)‖ + ‖x - C (zz b)‖ -/ linarith [rl n a x,rl n b x]
 obtain ⟨m,r1,r2,r3⟩:=F.2.2.2.1
 --> m : 0 ≤ mm;  r1 : rad 0 + rad 1 ≤ 5.92;  r2 : rad 0 + rad 2 ≤ 8.486;  r3 : rad 1 + rad 2 ≤ 2.566
 have t1:=T 0 1;have t2:=T 0 2;have t3:=T 1 2
 --> t1 : |zz 0 - zz 1| ≤ ro n 0 x + ro n 1 x;  t2 : |zz 0 - zz 2| ≤ ro n 0 x + ro n 2 x
 --> t3 : |zz 1 - zz 2| ≤ ro n 1 x + ro n 2 x
 norm_num [zz] at t1 t2 t3
 --> t1 : 148 / 25 ≤ ro n 0 x + ro n 1 x;  t2 : 4243 / 500 ≤ ro n 0 x + ro n 2 x
 --> t3 : 1283 / 500 ≤ ro n 1 x + ro n 2 x
 have D (a b) (h:a<3) (k:b<3) (l:rad a+rad b ≤ ro n a x+ro n b x):ff a (ro n a x)*ff b (ro n b x)*(un n a 0 x*un n b 0 x+un n a 1 x*un n b 1 x+un n a 2 x*un n b 2 x)=0:=by
  rcases le_or_le_of_add_le_add l with l|l
  --> l : rad a ≤ ro n a x
  · simp [(fz F h l).1]
  --> l : rad b ≤ ro n b x
  · simp [(fz F k l).1]
 have S:(if ro n 0 x<rad 0 then mm else 0)+(if ro n 1 x<rad 1 then mm else 0)+(if ro n 2 x<rad 2 then mm else 0) ≤ mm:=by split_ifs <;> linarith
 simp only [G,G',sum_range_succ,sum_range_zero,Fin.sum_univ_three] at U ⊢
 --> U : 0 + uu 0 (ro n 0 x) + uu 1 (ro n 1 x) + uu 2 (ro n 2 x) ≤ 0 + uu 0 ‖x - C (zz 0)‖ + uu 1 ‖x - C (zz 1)‖ + uu 2 ‖x - C (zz 2)‖
 --> ⊢ (long)
 linear_combination H 0 (by omega)+H 1 (by omega)+H 2 (by omega)+S+2*U+D 0 1 (by omega) (by omega) (by linarith)+D 0 2 (by omega) (by omega) (by linarith)+D 1 2 (by omega) (by omega) (by linarith)
lemma tri (f:Fin 8→Fin 8→ℝ) (h:∀ i j,f i j=f j i):∑ i,∑ j,f i j=2*(∑ i,∑ j∈Iio i,f i j)+∑ i,f i i:=by
 have z (i):∑ j∈Iio i,f i j=∑ j,if j< i then f i j else 0:=by rw [←sum_filter];/-> ⊢ ∑ j < i, f i j = ∑ a with a < i, f i a -/ exact sum_congr (by ext;simp) fun _ _=>rfl
 simp only [z];simp only [Fin.sum_univ_eight];simp [h];ring
lemma pd (F:Facts) (x:X):2*(∑ i,∑ a∈range 3,uu a ‖x i-C (zz a)‖) ≤ (∑ i,∑ j∈Iio i,2*ww ‖x i-x j‖)+8*ww 0+∑ k∈range 14,kc k*DD k:=by
 have K:=F.2.2.1
 --> K : ∀ k < 14, 0 < ka k ∧ 0 < kc k ∧ ∀ j < 5, 0 < kb k j ∧ ∀ i < 3, 0 ≤ kd k i j
 simp only [←mem_range] at K
 --> K : ∀ k ∈ range 14, 0 < ka k ∧ 0 < kc k ∧ ∀ j ∈ range 5, 0 < kb k j ∧ ∀ i ∈ range 3, 0 ≤ kd k i j
 simp only [←mul_sum]
 --> ⊢ … ≤ 2 * ∑ i, ∑ i_1 < i, ww ‖x i - x i_1‖ + 8 * ww 0 + ∑ k ∈ range 14, kc k * DD k
 simp only [uu,ww,sum_comm (t:=range 14)]
 --> ⊢ 2 * ∑ y ∈ range 14, ∑ x_1, ∑ x_2 ∈ range 3, kc y * ∑ j ∈ range 5, kd y x_2 j * ov (ka y) (kb y j) (‖x x_1 - C (zz x_2)‖ ^ 2) ≤ 2 * ∑ y ∈ range 14, ∑ x_1, ∑ x_2 < x_1, kc y * ov (ka y) (ka y) (‖x x_1 - x x_2‖ ^ 2) + 8 * ∑ k ∈ range 14, kc k * ov (ka k) (ka k) (0 ^ 2) + ∑ k ∈ range 14, kc k * DD k
 simp only [mul_sum (range 14),←sum_add_distrib]
 --> ⊢ ∑ i ∈ range 14, 2 * ∑ x_1, ∑ x_2 ∈ range 3, kc i * ∑ j ∈ range 5, kd i x_2 j * ov (ka i) (kb i j) (‖x x_1 - C (zz x_2)‖ ^ 2) ≤ ∑ x_1 ∈ range 14, (2 * ∑ x_2, ∑ x_3 < x_2, kc x_1 * ov (ka x_1) (ka x_1) (‖x x_2 - x x_3‖ ^ 2) + 8 * (kc x_1 * ov (ka x_1) (ka x_1) (0 ^ 2)) + kc x_1 * DD x_1)
 refine sum_le_sum fun k h=>?_
 --> k : ℕ;  h : k ∈ range 14
 --> ⊢ 2 * ∑ x_1, ∑ x_2 ∈ range 3, kc k * ∑ j ∈ range 5, kd k x_2 j * ov (ka k) (kb k j) (‖x x_1 - C (zz x_2)‖ ^ 2) ≤ 2 * ∑ x_1, ∑ x_2 < x_1, kc k * ov (ka k) (ka k) (‖x x_1 - x x_2‖ ^ 2) + 8 * (kc k * ov (ka k) (ka k) (0 ^ 2)) + kc k * DD k
 obtain ⟨a,c,b⟩:=K k h
 --> a : 0 < ka k;  c : 0 < kc k;  b : ∀ j ∈ range 5, 0 < kb k j ∧ ∀ i ∈ range 3, 0 ≤ kd k i j
 let u:=fun z=>∑ i,g (ka k) (x i) z
 let v:=fun z=>∑ i∈range 3,∑ j∈range 5,kd k i j*g (kb k j) (C (zz i)) z
 have A:HI (fun z=>u z*u z) _:=hss fun i _ j _=>go (add_pos a a) (x i) (x j)
 --> A : HI (fun z => u z * u z) (∑ i, ∑ j, ov (ka k) (ka k) (‖x i - x j‖ ^ 2))
 have B:HI (fun z=>v z*v z) (DD k):=by
  simp only [v,sum_mul];simp only [mul_sum]
  --> ⊢ HI (fun z => ∑ x ∈ range 3, ∑ x_1 ∈ range 5, ∑ x_2 ∈ range 3, ∑ i ∈ range 5, kd k x x_1 * g (kb k x_1) (C (zz x)) z * (kd k x_2 i * g (kb k i) (C (zz x_2)) z)) (DD k)
  exact hs fun i _=>hs fun j p=>hs fun m _=>hs fun n q=>((go (add_pos (b j p).1 (b n q).1) (C (zz i)) (C (zz m))).mul (kd k i j*kd k m n)).to (fun _=>by ring) (by rw [cs])
 have D:HI (fun z=>u z*v z) (∑ i,∑ m∈range 3,∑ j∈range 5,kd k m j*ov (ka k) (kb k j) (‖x i-C (zz m)‖^2)):=by
  simp only [u,sum_mul];simp only [v,mul_sum]
  --> ⊢ HI (fun z => ∑ x_1, ∑ x_2 ∈ range 3, ∑ i ∈ range 5, g (ka k) (x x_1) z * (kd k x_2 i * g (kb k i) (C (zz x_2)) z)) …
  exact hs fun i _=>hs fun m _=>hs fun j p=>((go (add_pos a (b j p).1) (x i) (C (zz m))).mul (kd k m j)).to (fun _=>by ring) rfl
 have E:=(integral_nonneg fun z=>by show (0:ℝ) ≤ _;nlinarith only [sq_nonneg (u z-v z)]).trans_eq ((A.add B).sub (D.mul 2)).e
 --> E : 0 ≤ ∑ i, ∑ j, ov (ka k) (ka k) (‖x i - x j‖ ^ 2) + DD k - 2 * ∑ i, ∑ m ∈ range 3, ∑ j ∈ range 5, kd k m j * ov (ka k) (kb k j) (‖x i - C (zz m)‖ ^ 2)
 rw [tri _ fun i j=>by rw [norm_sub_rev]] at E
 --> E : 0 ≤ 2 * ∑ i, ∑ j < i, ov (ka k) (ka k) (‖x i - x j‖ ^ 2) + ∑ i, ov (ka k) (ka k) (‖x i - x i‖ ^ 2) + DD k - …
 simp only [sub_self,norm_zero,sum_const,card_univ,Fintype.card_fin,nsmul_eq_mul] at E
 --> E : 0 ≤ … + ↑8 * ov (ka k) (ka k) (0 ^ 2) + DD k - …
 simp only [←mul_sum];/-> ⊢ 2 * (kc k * ∑ i, ∑ i_1 ∈ range 3, ∑ j ∈ range 5, kd k i_1 j * ov (ka k) (kb k j) (‖x i - C (zz i_1)‖ ^ 2)) ≤ 2 * (kc k * ∑ i, ∑ i_1 < i, ov (ka k) (ka k) (‖x i - x i_1‖ ^ 2)) + … + kc k * DD k -/ linear_combination kc k*E
lemma dom {f w d:X→ℝ} (c:Continuous f) (k:HasCompactSupport f) (wc:Continuous w) (p:∀ x,w x≠0) (I:Integrable fun x=>w x/d x):Integrable fun x=>f x^2/d x:=by
 apply ((dc I (c.mul (c.div wc p)) k.mul_right).1 1).congr (.of_forall fun x=>?_)
 --> x : X  ⊢ (fun x => (f * (f / w)) (1 • x) * (w x / d x)) x = f x ^ 2 / d x
 have:=p x
 --> this : w x ≠ 0
 simp;/-> ⊢ f x * (f x / w x) * (w x / d x) = f x ^ 2 / d x -/ field_simp
lemma lower (F:Facts) (f) (S:M.IsState f): -42.45051+nu ≤ M.energy f:=by
 obtain ⟨s,k,-,N⟩:=S
 --> s : ContDiff ℝ (↑⊤) f;  k : HasCompactSupport f;  N : ∫ (x : Fin 8 → Space), f x ^ 2 = 1
 have c:=s.continuous
 --> c : Continuous f
 have cd (v):Continuous fun x=>fderiv ℝ f x v:=(s.continuous_fderiv (by simp)).clm_apply continuous_const
 have k2 {f:X→ℝ} (k:HasCompactSupport f):HasCompactSupport fun x=>f x^2:=k.comp_left (g:=fun x:ℝ=>x^2) (by simp)
 have I {w:X→ℝ} (h:Continuous w):Integrable fun x=>w x*f x^2:=(h.mul (c.pow 2)).integrable_of_hasCompactSupport (k2 k).mul_left
 have ex {w:X→ℝ} (h:Integrable w):∃ a,HI w a:=⟨_,h,rfl⟩
 have N:HI (fun x=>f x^2) 1:=⟨integrable_of_integral_eq_one N,N⟩
 have D:=fun d=>dom (d:=d) (w:=fun x=>∏ l,g 1 0 (x l)) c k (by unfold g;fun_prop) (fun x=>by unfold g;/-> d : X → ℝ;  x : X  ⊢ ∏ l, rexp (-1 * ‖x l - 0‖ ^ 2) ≠ 0 -/ positivity)
 --> D : ∀ (d : X → ℝ), Integrable (fun x => (∏ l, g 1 0 (x l)) / d x) volume → Integrable (fun x => f x ^ 2 / d x) volume
 choose T hT using fun i l=>ex (w:=fun x=>fderiv ℝ f x (vv i l)^2) (((cd _).pow 2).integrable_of_hasCompactSupport (k2 (k.fderiv_apply ℝ _)))
 --> T : Fin 8 → Fin 3 → ℝ
 --> hT : ∀ (i : Fin 8) (l : Fin 3), HI (fun x => (fderiv ℝ f x) (vv i l) ^ 2) (T i l)
 choose A hA using fun i a=>ex (D (fun x=>‖x i-C (zz a)‖) ((hp1 (fun _=>gi one_pos 0) i (c1 one_pos 0 (C (zz a)))).to (fun x=>by rw [Fin.prod_univ_succAbove _ i];ring) rfl).i)
 --> A : Fin 8 → ℕ → ℝ;  hA : ∀ (i : Fin 8) (a : ℕ), HI (fun x => f x ^ 2 / ‖x i - C (zz a)‖) (A i a)
 choose R hR using fun i:Fin 8=>ex (integrable_finset_sum (Iio i) fun j h=>D (fun x=>‖x i-x j‖) (hp2 (fun _=>gi one_pos 0) (mem_Iio.1 h).ne (c2 one_pos one_pos 0 0)).i)
 --> R : Fin 8 → ℝ;  hR : ∀ (i : Fin 8), HI (fun a => ∑ i_1 < i, f a ^ 2 / ‖a i - a i_1‖) (R i)
 choose B hB using fun n (i:Fin 8) a=>ex (w:=fun x=>f x^2/ro n a (x i)) (by simp only [div_eq_inv_mul];/-> n : ℕ;  i : Fin 8;  a : ℕ  ⊢ Integrable (fun x => (ro n a (x i))⁻¹ * f x ^ 2) volume -/ exact I (.inv₀ (by fun_prop) fun _=>(rp ..).ne'))
 --> B : ℕ → Fin 8 → ℕ → ℝ
 --> hB : ∀ (n : ℕ) (i : Fin 8) (a : ℕ), HI (fun x => f x ^ 2 / ro n a (x i)) (B n i a)
 have ne:∀ᵐ x:X,∀ i j,j≠i→x i≠x j:=by
  simp only [ae_all_iff];intro i j h
  --> i j : Fin 8;  h : j ≠ i  ⊢ ∀ᵐ (a : X), a i ≠ a j
  have:=Measure.addHaar_submodule (volume:Measure X) (LinearMap.eqLocus (LinearMap.proj i:X→ₗ[ℝ] Space) (LinearMap.proj j)) (fun e=>by
   --> e : (LinearMap.proj i).eqLocus (LinearMap.proj j) = ⊤  ⊢ False
   have:=Submodule.eq_top_iff'.1 e (vv i 0)
   --> this : vv i 0 ∈ (LinearMap.proj i).eqLocus (LinearMap.proj j)
   simp [vv,ev,h] at this)
  --> this : volume ↑((LinearMap.proj i).eqLocus (LinearMap.proj j)) = 0
  exact measure_eq_zero_iff_ae_notMem.1 this
 have lim (i a):Tendsto (fun n=>B n i a) atTop (𝓝 (A i a)):=by
  have z:∀ᵐ x:X,0<‖x i-C (zz a)‖:=(Measure.ae_eval_ne (fun _:Fin 8=>(volume:Measure Space)) i (C (zz a))).mono fun x h=>norm_sub_pos_iff.2 h
  simp only [←(hB _ i a).e,←(hA i a).e]
  --> ⊢ Tendsto (fun n => ∫ (x : X), f x ^ 2 / ro n a (x i)) atTop (𝓝 (∫ (x : X), f x ^ 2 / ‖x i - C (zz a)‖))
  refine tendsto_integral_of_dominated_convergence _ (fun n=>(hB n i a).i.1) (hA i a).i (fun n=>z.mono fun x h=>?_) (z.mono fun x h=>tendsto_const_nhds.div ?_ h.ne')
  --> n : ℕ;  x : X;  h : 0 < ‖x i - C (zz a)‖  ⊢ ‖f x ^ 2 / ro n a (x i)‖ ≤ f x ^ 2 / ‖x i - C (zz a)‖
  · rw [norm_of_nonneg (div_nonneg (sq_nonneg _) (rp ..).le)];/-> ⊢ f x ^ 2 / ro n a (x i) ≤ f x ^ 2 / ‖x i - C (zz a)‖ -/ exact div_le_div_of_nonneg_left (sq_nonneg _) h (rl ..)
  --> x : X;  h : 0 < ‖x i - C (zz a)‖  ⊢ Tendsto (fun n => ro n a (x i)) atTop (𝓝 ‖x i - C (zz a)‖)
  · have q:=(tendsto_one_div_add_atTop_nhds_zero_nat.const_add (‖x i-C (zz a)‖^2)).sqrt;rw [add_zero,sqrt_sq h.le] at q;/-> q : Tendsto (fun x_1 => √(‖x i - C (zz a)‖ ^ 2 + 1 / (↑x_1 + 1))) atTop (𝓝 ‖x i - C (zz a)‖) -/ exact q
 have ib (n i l):HI (fun x=>G n l (x i)*(2*fderiv ℝ f x (vv i l)*f x)+G' n l (x i)*f x^2) 0:=by
  have a:Integrable fun x=>G n l (x i)*(2*fderiv ℝ f x (vv i l)*f x):=Continuous.integrable_of_hasCompactSupport (((Gc n l).comp (continuous_apply i)).mul ((continuous_const.mul (cd _)).mul c)) k.mul_left.mul_left
  have b:=I (w:=fun x=>G' n l (x i)) (by fun_prop)
  --> b : Integrable (fun x => G' n l (x i) * f x ^ 2) volume
  refine ⟨a.add b,?_⟩
  --> ⊢ ∫ (x : Fin 8 → Space), G n l (x i) * (2 * (fderiv ℝ f x) (vv i l) * f x) + G' n l (x i) * f x ^ 2 = 0
  rw [integral_add a b,add_eq_zero_iff_eq_neg]
  --> ⊢ ∫ (a : Fin 8 → Space), G n l (a i) * (2 * (fderiv ℝ f a) (vv i l) * f a) = -∫ (a : Fin 8 → Space), G' n l (a i) * f a ^ 2
  refine integral_bilinear_hasLineDerivAt_right_eq_neg_left_of_integrable (B:=ContinuousLinearMap.mul ℝ ℝ) (v:=vv i l) (f:=fun x:X=>G n l (x i)) (g:=fun x=>f x^2) b a (I (by fun_prop)) ?_ ?_
  --> ⊢ ∀ x ∈ tsupport fun x => f x ^ 2, HasLineDerivAt ℝ (fun x => G n l (x i)) (G' n l (x i)) x (vv i l)
  · intro x;intros;/-> x : X;  a✝ : x ∈ tsupport fun x => f x ^ 2 -/ simpa [HasLineDerivAt,vv] using dG n l (x i)
  --> ⊢ ∀ x ∈ tsupport fun x => G n l (x i), HasLineDerivAt ℝ (fun x => f x ^ 2) (2 * (fderiv ℝ f x) (vv i l) * f x) x (vv i l)
  · intro x;intros;/-> x : X;  a✝ : x ∈ tsupport fun x => G n l (x i) -/ exact (HasDerivAt.pow ((s.differentiable (by simp) x).hasFDerivAt.hasLineDerivAt (vv i l)) 2).congr_deriv (by simp;/-> ⊢ 2 * f x * (fderiv ℝ f x) (vv i l) = 2 * (fderiv ℝ f x) (vv i l) * f x -/ ring)
 obtain ⟨K,hK⟩:=ex (w:=kinetic M.mass f) (integrable_finset_sum _ fun i _=>integrable_finset_sum _ fun l _=>(hT i l).i.div_const _)
 --> K : ℝ;  hK : HI (kinetic M.mass f) K
 have E:M.energy f=K+((∑ i,(R i-∑ a∈range 3,Z a*A i a))+nu*1):=by
  simp only [Particles.energy,potm]
  --> ⊢ ∫ (x : Fin 8 → Space), kinetic M.mass f x + (∑ i, (∑ j < i, f x ^ 2 / ‖x i - x j‖ - ∑ k ∈ range 3, Z k * (f x ^ 2 / ‖x i - C (zz k)‖)) + nu * f x ^ 2) = …
  exact (hK.add ((hs fun i _=>(hR i).sub (hs fun a _=>(hA i a).mul _)).add (N.mul _))).e
 suffices 0 ≤ K+(∑ i,(R i-∑ a∈range 3,Z a*A i a))+42.45051*1 by linarith
 refine ge_of_tendsto' (((tendsto_finset_sum _ fun i _=>(tendsto_finset_sum _ fun a _=>(lim i a).const_mul _).const_sub _).const_add _).add_const _) fun n=>?_
 --> n : ℕ  ⊢ 0 ≤ K + ∑ c, (R c - ∑ c_1 ∈ range 3, Z c_1 * B n c c_1) + 42.45051 * 1
 have P:=(hK.add (hs (s:=univ) fun i _=>(hR i).sub (hs (s:=range 3) fun a _=>(hB n i a).mul (Z a)))).add (N.mul 42.45051)
 --> P : HI (fun x => kinetic M.mass f x + ∑ i, (∑ i_1 < i, f x ^ 2 / ‖x i - x i_1‖ - ∑ i_1 ∈ range 3, Z i_1 * (f x ^ 2 / ro n i_1 (x i))) + 42.45051 * f x ^ 2) (K + ∑ i, (R i - ∑ i_1 ∈ range 3, Z i_1 * B n i i_1) + 42.45051 * 1)
 have Q:=hs (s:=univ) fun i _=>hs (s:=univ) fun l _=>(ib n i l).mul (-1/2)
 --> Q : HI (fun x => ∑ i, ∑ i_1, -1 / 2 * (G n i_1 (x i) * (2 * (fderiv ℝ f x) (vv i i_1) * f x) + G' n i_1 (x i) * f x ^ 2)) (∑ i, ∑ i, -1 / 2 * 0)
 simp only [mul_zero,sum_const_zero] at Q
 --> Q : HI (fun x => ∑ i, ∑ i_1, -1 / 2 * (G n i_1 (x i) * (2 * (fderiv ℝ f x) (vv i i_1) * f x) + G' n i_1 (x i) * f x ^ 2)) 0
 refine Q.e.ge.trans ((integral_mono_ae Q.i P.i (ne.mono fun x h=>?_)).trans P.e.le)
 --> x : X;  h : ∀ (i j : Fin 8), j ≠ i → x i ≠ x j
 --> ⊢ (fun x => ∑ i, ∑ i_1, -1 / 2 * (G n i_1 (x i) * (2 * (fderiv ℝ f x) (vv i i_1) * f x) + G' n i_1 (x i) * f x ^ 2)) x ≤ (fun x => kinetic M.mass f x + ∑ i, (∑ i_1 < i, f x ^ 2 / ‖x i - x i_1‖ - ∑ i_1 ∈ range 3, Z i_1 * (f x ^ 2 / ro n i_1 (x i))) + 42.45051 * f x ^ 2) x
 have a:=sum_le_sum (s:=univ) fun i _=>one F n (x i)
 --> a : ∑ i, ∑ a ∈ range 3, Z a / ro n a (x i) ≤ ∑ i, (∑ k, (G' n k (x i) - G n k (x i) ^ 2) / 2 + 2 * ∑ a ∈ range 3, uu a ‖x i - C (zz a)‖ + (mm + ∑ a ∈ range 3, tt a))
 rw [sum_add_distrib,sum_add_distrib,←mul_sum,sum_const,card_univ,Fintype.card_fin,nsmul_eq_mul] at a
 --> a : … ≤ ∑ x_1, ∑ k, (G' n k (x x_1) - G n k (x x_1) ^ 2) / 2 + 2 * ∑ i, … + ↑8 * (mm + ∑ a ∈ range 3, tt a)
 have b:=sum_le_sum (s:=univ) fun i _=>sum_le_sum fun j l=>wle F (norm_sub_pos_iff.2 (h i j (mem_Iio.1 l).ne))
 --> b : ∑ i, ∑ i_1 < i, 2 * ww ‖x i - x i_1‖ ≤ ∑ i, ∑ i_1 < i, 1 / ‖x i - x i_1‖
 have d:(∑ i,∑ l,-1/2*(G n l (x i)*(2*fderiv ℝ f x (vv i l)*f x)+G' n l (x i)*f x^2))+(∑ i,∑ l,(G' n l (x i)-G n l (x i)^2)/2)*f x^2 ≤ kinetic M.mass f x:=by
  simp only [sum_mul,←sum_add_distrib];refine sum_le_sum fun i _=>sum_le_sum fun l _=>?_
  --> i : Fin 8;  x✝¹ : i ∈ univ;  l : Fin 3;  x✝ : l ∈ univ
  --> ⊢ … + … * f x ^ 2 ≤ (fderiv ℝ f x) (Pi.single i (EuclideanSpace.single l 1)) ^ 2 / (2 * M.mass i)
  show _ ≤ fderiv ℝ f x (vv i l)^2/(2*1)
  --> ⊢ … ≤ (fderiv ℝ f x) (vv i l) ^ 2 / (2 * 1)
  linear_combination (sq_nonneg (fderiv ℝ f x (vv i l)+G n l (x i)*f x))/2
 have e:(∑ i,((∑ j∈Iio i,f x^2/‖x i-x j‖)-∑ a∈range 3,Z a*(f x^2/ro n a (x i))))=((∑ i,∑ j∈Iio i,1/‖x i-x j‖)-∑ i,∑ a∈range 3,Z a/ro n a (x i))*f x^2:=by
  simp only [sum_sub_distrib,sum_mul,sub_mul,div_mul_eq_mul_div,one_mul,mul_div_assoc']
 beta_reduce;rw [e]
 --> ⊢ … ≤ kinetic M.mass f x + (∑ i, ∑ j < i, 1 / ‖x i - x j‖ - ∑ i, ∑ a ∈ range 3, Z a / ro n a (x i)) * f x ^ 2 + 42.45051 * f x ^ 2
 linear_combination d+f x^2*(a+b+pd F x+F.2.2.2.2.2.2.2.2.1)
theorem main : Facts → Claim (-38.51112) ∧ ¬Claim (-22.57524) := by
 intro F
 --> F : Facts
 obtain ⟨f,s,h⟩:=upper F
 --> f : (Fin 8 → Space) → ℝ;  s : M.IsState f;  h : M.energy f < -26.51465 + nu + 1e-6
 have L: -42.45051+nu∈lowerBounds (M.energy '' {f|M.IsState f}):=by rintro _ ⟨f,s,rfl⟩;/-> s✝ : M.IsState f✝;  h : M.energy f✝ < -26.51465 + nu + 1e-6;  s : f ∈ {f | M.IsState f}  ⊢ -42.45051 + nu ≤ M.energy f -/ exact lower F f s
 have a:_ ≤ quantity:=le_csInf ⟨_,f,s,rfl⟩ L
 --> a : -42.45051 + nu ≤ quantity
 have b:quantity ≤ M.energy f:=csInf_le ⟨_,L⟩ ⟨f,s,rfl⟩
 norm_num [nu] at a h
 --> a : -(775688732877103 / 20141945300000) ≤ quantity
 --> h : M.energy f < -(4547094923066997 / 201419453000000)
 unfold Claim;/-> ⊢ -38.51112 ≤ quantity ∧ ¬-22.57524 ≤ quantity -/ constructor <;> linarith
```
